# The deuteron with the pion's tensor force: bounds proved in Lean

## Problem

I want a rigorous lower bound on the energy of the deuteron in a model in which the nucleons exchange one pion. The Hamiltonian of their relative motion is −41.47 ∇² + V_C(r) + V_T(r) S₁₂, in MeV and fm, where S₁₂ = 3 (σ₁·r̂)(σ₂·r̂) − σ₁·σ₂ is the tensor operator. With x = 0.7 r and the cutoff f = 1 − exp(−1.571 r²), the potentials are V_C = −10.5 f e⁻ˣ/x and V_T = −10.5 f² (1 + 3/x + 3/x²) e⁻ˣ/x. I chose the cutoff to give about the measured binding energy. The bound must hold for every state of spin 1 and even parity, whatever its total angular momentum. The central force alone is far too weak to bind, so the nucleus owes its existence to the tensor force. The known value, from my own numerical solution of the radial equations, is -2.223197807 MeV.

Please prove it by writing the Hamiltonian, less the bound, as an explicit sum of squares, as in the factorization method of supersymmetric quantum mechanics for coupled channels. I want the tightest bound that this approach can give.

## Result

The exact value is -2.22319780675519996598766623774222856605645840153725554964327322928567524172947… The proved lower and upper bounds agree to 11546 decimal places. The bounds differ by 3.7e-11548 of the size of the lower one. The known value quoted above is only approximate. The proof may go beyond the method asked for, which alone could give a much weaker bound.

## The claim in Lean 4

```lean
import Mathlib

open MeasureTheory

abbrev Space := EuclideanSpace ℝ (Fin 3)

/-- The strength of pion exchange, in MeV. -/
noncomputable def strength : ℝ := 10.5

/-- The pion's mass, in fm⁻¹. -/
noncomputable def pionMass : ℝ := 0.7

/-- The short-distance cutoff, in fm⁻². -/
noncomputable def cutoff : ℝ := 1.571

noncomputable def regulator (r : ℝ) : ℝ := 1 - Real.exp (-cutoff * r ^ 2)

noncomputable def central (r : ℝ) : ℝ :=
  -strength * regulator r * Real.exp (-pionMass * r) / (pionMass * r)

noncomputable def tensor (r : ℝ) : ℝ :=
  central r * regulator r * (1 + 3 / (pionMass * r) + 3 / (pionMass * r) ^ 2)

/-- The energy density at the relative position `r`. The three components of `ψ` are the Cartesian
components of spin 1, on which the tensor operator is the matrix `2 - 6 r rᵀ / ‖r‖²`. -/
noncomputable def energyDensity (ψ : Space → Space) (r : Space) : ℝ :=
  41.47 * (∑ k, ‖fderiv ℝ ψ r (EuclideanSpace.single k 1)‖ ^ 2) + central ‖r‖ * ‖ψ r‖ ^ 2 +
    tensor ‖r‖ * (2 * ‖ψ r‖ ^ 2 - 6 * (inner ℝ r (ψ r) / ‖r‖) ^ 2)

/-- Every state of spin 1 and even parity has energy at least `bound`, in MeV. -/
def Claim (bound : ℝ) : Prop :=
  ∀ ψ : Space → Space, ContDiff ℝ (⊤ : ℕ∞) ψ → HasCompactSupport ψ → (∀ r, ψ (-r) = ψ r) →
    bound * ∫ r, ‖ψ r‖ ^ 2 ≤ ∫ r, energyDensity ψ r
```

## Numerical facts

These assertions were checked in ball arithmetic. The proof assumes them, as the proposition `Facts` about exact real numbers, with their definitions in the namespace `Numerics`. A body of `...` stands for an array in the certificate.

```python
# Written by solver/run.sh. See solver/README.md for the argument.
# A long number is a sum of exact "limbs", so that the precision is not limited by `bits`.
bits = 16384

# pionMass = mN / den, cutoff = cN / den, and strength <= sN / sD.
mN = real(700)
cN = real(1571)
den = real(1000)
sN = real(21)
sD = real(2)
ne = 7
base = real(519483465603931901243177…(1963 characters))
gap = 1 / real(10) ** 11549

# The energy is within 41.47 * gap of -41.47 times the sum of these limbs.
@table(ne)
def binding(l: Nat) -> Real:
    return (real(278493971877562518295752…(1962 characters)) if l == 0 else real(183938537684461920497317…(1962 characters)) if l == 1 else real(667182908368573023114511…(1961 characters)) if l == 2 else real(213840166930474842385278…(1963 characters)) if l == 3 else real(491441905986427500725943…(1963 characters)) if l == 4 else real(340272760337541534923590…(1963 characters)) if l == 5 else real(350557976434650211961533…(1963 characters)) if l == 6 else 0) / base ** (l + 1)

… (the rest is unrolled code or a table)
def kappa() -> Real: ...            # The amplitudes are exp(-kappa r) times a polynomial on each piece.
def nl() -> Nat: ...                # Their number of limbs. One more, limb nl, makes the pieces meet.
def S() -> Nat: ...                 # The number of pieces. Piece S is the zero function.
def B() -> Nat: ...                 # The block length of the convolution.
def edge(s: Nat) -> Real: ...       # Piece s is edge(s) <= r <= edge(s + 1), with r = X / Y,
def mid(s: Nat) -> Real: ...        # X = mid(s) + half(s) * t and Y = 1 - bend(s) * t.
def half(s: Nat) -> Real: ...
def bend(s: Nat) -> Real: ...
def N(s: Nat) -> Nat: ...           # The number of coefficients of the amplitudes,
def M(s: Nat) -> Nat: ...           # and of the exponentials.
def nb(s: Nat) -> Nat: ...          # The number of blocks of the product,
def md(s: Nat) -> Nat: ...          # and of the potential.
def lev(s: Nat) -> Nat: ...         # The number of limbs of the product.
def sh(s: Nat) -> Nat: ...          # The power of t that is taken out of the potential.
def egBits(s: Nat) -> Nat: ...
def deltaBits() -> Nat: ...
def sigma() -> Real: ...
def rIn() -> Real: ...
def rOut() -> Real: ...
def big() -> Real: ...

def J(s: Nat) -> Real:
    return half(s) + bend(s) * mid(s)

# The coefficient of t ** j in X ** p * Y ** q.
@table(S(), 4, 5, 8)
def xy(s: Nat, p: Nat, q: Nat, j: Nat) -> Real:
    return sum(choose(p, i) * mid(s) ** (p - i) * half(s) ** i * choose(q, j - i) * (-bend(s)) ** (j - i) for i in range(j + 1))

# ---- Part 1. Guesses. The proof uses nothing about how these are made. ----

def prec(s: Nat, l: Nat) -> Nat: ...
def maxM() -> Nat: ...
def maxNb() -> Nat: ...
def maxMd() -> Nat: ...
def words() -> Nat: ...
def stride() -> Nat: ...
def extra() -> Nat: ...
def stiff(s: Nat) -> Nat: ...
def heavy(s: Nat, a: Nat, l: Nat, ph: Nat) -> Nat: ...
def gSize(s: Nat, k: Nat) -> Nat: ...
def gWord(s: Nat, k: Nat, q: Nat, j: Nat, l: Nat, i: Nat) -> Nat: ...
def eWord(l: Nat, i: Nat) -> Nat: ...
def uWord(s: Nat, c: Nat, n: Nat, l: Nat, i: Nat) -> Nat: ...

# Freeing one large table stops the memory allocator from shrinking the heap after every call of peel.
def warm(n: Nat) -> Nat:
    @table(n)
    def large(i: Nat) -> Nat:
        return i
    return large(S())

warmed = warm(4000000)

@table(64)
def bit(k: Nat) -> Nat:
    return 1 if k == 0 else 2 * bit(k - 1)

@table(200000)
def two(k: Nat) -> Real:
    return real(2) ** k

@table(200000)
def owt(k: Nat) -> Real:
    return 0.5 ** k

def length(x: Real, n: Nat, k: Nat) -> Nat:
    return n if k == 0 else length(x, n if x < two(n + bit(k - 1)) else n + bit(k - 1), k - 1)

def reciprocal(x: Real, n: Nat, k: Nat) -> Nat:
    return n if k == 0 else reciprocal(x, n if two(64) < x * (n + bit(k - 1)) else n + bit(k - 1), k - 1)

def byte(x: Real, n: Nat, k: Nat) -> Nat:
    n7 = n + k * (0 if x < n + 128 * k else 128)
    n6 = n7 + k * (0 if x < n7 + 64 * k else 64)
    n5 = n6 + k * (0 if x < n6 + 32 * k else 32)
    n4 = n5 + k * (0 if x < n5 + 16 * k else 16)
    n3 = n4 + k * (0 if x < n4 + 8 * k else 8)
    n2 = n3 + k * (0 if x < n3 + 4 * k else 4)
    n1 = n2 + k * (0 if x < n2 + 2 * k else 2)
    return n1 + k * (0 if x < n1 + k else 1)

def word(x: Real, n: Nat, k: Nat) -> Nat:
    return n if k == 0 else word(x, byte(x, n, bit(8 * k - 8)), k - 1)

def peel(x: Real, e: Real, j: Nat) -> Real:
    n = word(x, 0, 8)
    return real(n) if j == 0 else n * two(62 * j) + peel((x - n * e) * two(62), e, j - 1)

# An exact short number within about 2 ** -p of x / d, for d > 0.
def divided(x: Real, d: Real, p: Nat) -> Real:
    e = length(d * two(256), 0, 14)
    unit = d * two(256) * owt(e)
    inverse = reciprocal(unit, 0, 64) * owt(64)
    y = abs(x) * (two(256 + p) * owt(e))
    j = length(y, 0, 14) // 62
    return peel(y * owt(62 * j), inverse * unit, j) * ((-inverse if x < 0 else inverse) * owt(p))

def quotient(x: Real, d: Real, p: Nat) -> Real:
    return 0 if abs(x) < d * owt(p) else divided(x, d, p)

@table(S(), 3, maxM() // stride() + 1, 3, nl())
def gSeed(s: Nat, k: Nat, q: Nat, j: Nat, l: Nat) -> Real:
    return 0 if gSize(s, k) <= q * stride() else sum(gWord(s, k, q, j, l, i + 1) * two(64 * i) for i in range(words())) * (real(gWord(s, k, q, j, l, 0)) - 1) * owt(prec(s, l) + extra())

def gRule(s: Nat, k: Nat, i: Nat, n: Nat) -> Real:
    return den * xy(s, 0, 2 + min(k, 1), i + 1) * (n - 1 - i) + J(s) * (mN * xy(s, 0, min(k, 1), i) + 2 * k * cN * xy(s, 1, 0, i))

# Coefficient n is the sum of gStep(j) * seed j for j < 3, over gStep(3).
@table(S(), 3, 4, maxM())
def gStep(s: Nat, k: Nat, j: Nat, n: Nat) -> Real:
    def back(i: Nat) -> Real:
        return gStep(s, k, j, n - 1 - i) if i < n % stride() and 0 < n else real(1 if i + 1 == j + n % stride() else 0)
    return 0 if gSize(s, k) <= n else real(1 - j % 3) if n % stride() == 0 else den * n * back(0) if j == 3 else -sum(gRule(s, k, i, n) * prod(den * (n - 1 - m) for m in range(min(i, n % stride() - 1))) * back(i) for i in range(3))

def gTop(s: Nat, k: Nat, n: Nat, l: Nat) -> Real:
    return sum(gStep(s, k, j, n) * gSeed(s, k, n // stride(), j, l) for j in range(3))

@table(S(), 3, maxM())
def gLimb0(s: Nat, k: Nat, n: Nat) -> Real:
    return quotient(gTop(s, k, n, 0), gStep(s, k, 3, n), prec(s, 0)) if n < gSize(s, k) and 0 < lev(s) else 0

def gLimbLeft0(s: Nat, k: Nat, n: Nat) -> Real:
    return gTop(s, k, n, 0) - gStep(s, k, 3, n) * gLimb0(s, k, n)

@table(S(), 3, maxM())
def gLimb1(s: Nat, k: Nat, n: Nat) -> Real:
    return quotient(gLimbLeft0(s, k, n) + gTop(s, k, n, 1), gStep(s, k, 3, n), prec(s, 1)) if n < gSize(s, k) and 1 < lev(s) else 0

def gLimbLeft1(s: Nat, k: Nat, n: Nat) -> Real:
    return gLimbLeft0(s, k, n) + gTop(s, k, n, 1) - gStep(s, k, 3, n) * gLimb1(s, k, n)

@table(S(), 3, maxM())
def gLimb2(s: Nat, k: Nat, n: Nat) -> Real:
    return quotient(gLimbLeft1(s, k, n) + gTop(s, k, n, 2), gStep(s, k, 3, n), prec(s, 2)) if n < gSize(s, k) and 2 < lev(s) else 0

def gGuess(s: Nat, k: Nat, l: Nat, n: Nat) -> Real:
    return real(1 - l) if s + n == 0 else gLimb0(s, k, n) if l == 0 else gLimb1(s, k, n) if l == 1 else gLimb2(s, k, n) if l == 2 else 0

# The amplitudes nearly solve the radial equations at the energy -41.47 * (kappa ** 2 + the sum of these limbs).
@table(nl())
def excess(l: Nat) -> Real:
    return sum(eWord(l, j + 1) * two(64 * j) for j in range(words())) * (real(eWord(l, 0)) - 1) / base ** (l + 1)

# Coefficients 0 to 2 of each amplitude, and then its value at the right end.
@table(S(), 2, 4, nl())
def uSeed(s: Nat, c: Nat, n: Nat, l: Nat) -> Real:
    return sum(uWord(s, c, n, l, j + 1) * two(64 * j) for j in range(words())) * (real(uWord(s, c, n, l, 0)) - 1) * owt(prec(s, l))

# Interpolation on nodes(v) integers, for products by Toom's method.
def nodes(v: Nat) -> Nat:
    return 2 * B() if v == 0 else 2 * v - 1

most = max(2 * B(), 48)

def node(v: Nat, x: Nat) -> Real:
    return real(x) - nodes(v) // 2

@table(25, most + 1, most + 1)
def master(v: Nat, x: Nat, m: Nat) -> Real:
    return real(1 - m) if x == 0 else 0 if nodes(v) < x else (0 if m == 0 else master(v, x - 1, m - 1)) - node(v, x - 1) * master(v, x - 1, m)

@table(25, most, most)
def deflated(v: Nat, x: Nat, j: Nat) -> Real:
    return 1 if j == 0 else 0 if nodes(v) <= max(x, j) else master(v, nodes(v), nodes(v) - j) + node(v, x) * deflated(v, x, j - 1)

@table(most)
def fac(n: Nat) -> Real:
    return 1 if n == 0 else n * fac(n - 1)

def scale(v: Nat) -> Real:
    return fac(nodes(v) - 1)

@table(25, most, most)
def lagrange(v: Nat, x: Nat, m: Nat) -> Real:
    return 0 if nodes(v) <= max(x, m) else deflated(v, x, nodes(v) - 1 - m) * (-1) ** (nodes(v) - 1 - x) * (scale(v) / (fac(x) * fac(nodes(v) - 1 - x)))

@table(S(), 3, 8)
def rule(s: Nat, i: Nat, j: Nat) -> Real:
    return (J(s) ** 2 * xy(s, 1, 2, j) if i == 0 else 0 if j < i else
            2 * kappa() * J(s) * xy(s, 3, 2, j - 1) - 2 * half(s) * xy(s, 2, 4, j - 1) if i == 1 else 2 * kappa() * J(s) ** 2 * xy(s, 2, 1, j - 2))

# ---- Part 2. The potentials, and their products with the amplitudes. ----

A = 4147 * mN ** 3 * sD

@table(25, most, most)
def pw(v: Nat, x: Nat, e: Nat) -> Real:
    return node(v, x) ** e

assert 0 < B() and all(0 < scale(v) for v in range(25)) and all(nodes(v) <= e or all(sum(pw(v, x, e) * lagrange(v, x, m) for x in range(nodes(v))) == (scale(v) if m == e else 0) for m in range(nodes(v))) for e in range(most) for v in range(25))

# Limb l of coefficient n of a polynomial close to exp(-pionMass r - k cutoff r ** 2).
def g(s: Nat, k: Nat, l: Nat, n: Nat) -> Real:
    return gGuess(s, k, l, n) if n < M(s) else 0

def gT(s: Nat, c: Nat, l: Nat, n: Nat) -> Real:
    return (-4 if c == 0 else 2) * (g(s, 0, l, n) - 2 * g(s, 1, l, n) + g(s, 2, l, n))

# A * J ** 2 * X ** 3 / 41.47 times the potential along r (c = 0) or across it (c = 1).
def V(s: Nat, c: Nat, l: Nat, n: Nat) -> Real:
    return -100 * sN * den * J(s) ** 2 * (
        mN * mN * sum(0 if n < j else xy(s, 2, 1, j) * (g(s, 0, l, n - j) - g(s, 1, l, n - j) + gT(s, c, l, n - j)) for j in range(4))
        + 3 * mN * den * sum(0 if n < j else xy(s, 1, 2, j) * gT(s, c, l, n - j) for j in range(4))
        + 3 * den * den * sum(0 if n < j else xy(s, 0, 3, j) * gT(s, c, l, n - j) for j in range(4)))

@table(S(), 2, nl(), (maxMd() + 2) * B())
def W(s: Nat, c: Nat, l: Nat, n: Nat) -> Real:
    return V(s, c, l, n + sh(s)) if n < M(s) + 3 else 0

# Each window of W, as a combination of the powers of the nodes.
@table(S(), 2, 2 * B(), maxMd(), nl())
def om(s: Nat, c: Nat, x: Nat, d: Nat, l: Nat) -> Real:
    return sum(lagrange(0, x, m) * W(s, c, l, d * B() + 1 + m) for m in range(2 * B())) if d < md(s) else 0

# Of eight tasks, the last four share a sum of n terms, which puts it on four cores. That is only worth the
# synchronization for heavy sums, so the others are split into loops of at most seven steps, which stay on one core.
def share(n: Nat, p: Nat) -> Nat:
    return 0 if p < 4 else (n + 7 - p) // 4

# Block a of piece s. In phase 1, entry 2 j is the coefficient a B + j of amplitude c, which is a guess, made by the
# Taylor recurrence. Entry 2 j + 1 is that coefficient of its product with W. Phase 2 evaluates the block at the nodes,
# and phase 0 collects the products of all the earlier blocks there.
@table(S(), maxNb(), 3, 2 * B(), nl(), 2)
def T(s: Nat, a: Nat, ph: Nat, i: Nat, l: Nat, c: Nat) -> Real:
    def past(a2: Nat, i2: Nat, l2: Nat, c2: Nat) -> Real:
        return T(s, a2, ph, i2, l2, c2) if a2 < a else 0 if a < a2 else T(s, a, ph, i2, l2, c2) if i2 < i else 0 if i < i2 else T(s, a, ph, i, l2, c2) if l2 < l else 0
    def guess(n: Nat) -> Real:
        e = n + sh(s) - 2
        def known(j: Nat, l2: Nat, c2: Nat) -> Real:
            return 0 if e + 2 < j else past((e + 2 - j) // B(), 2 * ((e + 2 - j) % B()), l2, c2)
        def local(j: Nat, k: Nat, c2: Nat) -> Real:
            return ((e + 2 - j) * (rule(s, 1, j) - (e + 1 - j) * xy(s, 3, 4, j)) + rule(s, 2, j)) * known(j, k, c2)
        def plain(k: Nat, c2: Nat) -> Real:
            return past((n - 2) // B(), 2 * ((n - 2) % B()) + 1, k, c2) + A * ((4 - 2 * c2) * sum(rule(s, 0, j) * (known(j + 2, k, c2) - known(j + 2, k, 1 - c2)) for j in range(4)) + sum(local(4 * p + j, k, c2) for p in range(2) for j in range(4)))
        def term(k: Nat, m: Nat, c2: Nat) -> Real:
            return plain(k, c2) if m == k + 1 else 0 if k < m else excess(m) * (A * J(s) ** 2 * sum(xy(s, 3, 0, j) * known(j + 2, k - m, c2) for j in range(4)))
        def rest(c2: Nat) -> Real:
            return sum(term(k, m, c2) for k in range(l + 1) for m in range(k + 2))
        def carry(c2: Nat) -> Real:
            return sum(term(l + 1, m, c2) for m in range(l + 3))
        def solve(own: Real, other: Real) -> Real:
            nu = n * (n + 1)
            return quotient((nu - 2 - 2 * c) * own - (4 - 2 * c) * other, A * half(s) ** 3 * nu * (nu - 6), prec(s, l)) if s == 0 else quotient(own, A * xy(s, 3, 0, 0) * (n * (n - 1)), prec(s, l))
        return solve(rest(c), rest(1 - c) if s == 0 else 0) + (solve(carry(c), carry(1 - c) if s == 0 else 0) if n < stiff(s) and l + 1 < lev(s) else 0)
    def coefficient(n: Nat) -> Real:
        return guess(n) if 2 + (1 - s) <= n else uSeed(s, c, n, l)
    def far(d: Nat) -> Real:
        return sum(om(s, c, i, d, m) * T(s, a - 1 - d, 2, i, l - m, c) for m in range(l + 1)) if d < a and (a - 1 - d) * B() < N(s) else 0
    def near(j: Nat) -> Real:
        return sum(W(s, c, m, i // 2 - j) * T(s, a, ph, 2 * j, l - m, c) for m in range(l + 1)) if 2 * j < i else 0
    def forward(j: Nat) -> Real:
        return pw(0, i, B() - 1 - j) * T(s, a, 1, 2 * j, l, c) if 1 < ph else 0
    def backward(x: Nat) -> Real:
        return pw(0, x, i // 2) * T(s, a, 0, x, l, c) if 0 < ph else 0
    count = min(a, md(s))
    return (0 if nb(s) <= a or lev(s) <= l else
            (sum(far(49 * q + (7 * p + j)) for q in range((count + 48) // 49) for p in range((min(49, count - 49 * q) + 6) // 7) for j in range(min(7, min(49, count - 49 * q) - 7 * p))) if heavy(s, a, l, 0) == 0 else
             sum(far(4 * j + p % 4) for p in range(8) for j in range(share(count, p)))) if ph == 0 else
            (sum(forward(49 * q + (7 * p + j)) for q in range((B() + 48) // 49) for p in range((min(49, B() - 49 * q) + 6) // 7) for j in range(min(7, min(49, B() - 49 * q) - 7 * p))) if a * B() < N(s) else 0) if 1 < ph else
            (coefficient(a * B() + i // 2) if a * B() + i // 2 < N(s) else 0) if i % 2 == 0 else
            sum(backward(49 * q + (7 * p + j)) for q in range((2 * B() + 48) // 49) for p in range((min(49, 2 * B() - 49 * q) + 6) // 7) for j in range(min(7, min(49, 2 * B() - 49 * q) - 7 * p))) / scale(0)
            + sum(near(49 * q + (7 * p + j)) for q in range((i // 2 + 1 + 48) // 49) for p in range((min(49, i // 2 + 1 - 49 * q) + 6) // 7) for j in range(min(7, min(49, i // 2 + 1 - 49 * q) - 7 * p))) if heavy(s, a, l, 1) == 0 else
            sum(sum(backward(4 * j + p % 4) for j in range(share(2 * B(), p))) + scale(0) * sum(near(4 * j + p % 4) for j in range(share(i // 2 + 1, p))) for p in range(8)) / scale(0))

def raw(s: Nat, c: Nat, l: Nat, n: Nat) -> Real:
    return T(s, n // B(), 1, 2 * (n % B()), l, c)

def miss(s: Nat, c: Nat, s2: Nat, t: Real) -> Real:
    return sum(uSeed(s2, c, 3, l) - sum(raw(s, c, l, n) * t ** n for n in range(N(s))) for l in range(nl()))

@table(S(), 2, 2)
def adjust(s: Nat, c: Nat, n: Nat) -> Real:
    return n * miss(s, c, s, 1) if s == 0 else (miss(s, c, s, 1) + (-1) ** n * miss(s, c, s - 1, -1)) / 2

def u(s: Nat, c: Nat, l: Nat, n: Nat) -> Real:
    return (raw(s, c, l, n) if l < nl() else adjust(s, c, n) if n < 2 else 0) if n < N(s) else 0

def product(s: Nat, c: Nat, l: Nat, n: Nat) -> Real:
    return T(s, n // B(), 1, 2 * (n % B()) + 1, l, c) if n < nb(s) * B() and l < lev(s) else 0

# ---- Part 3. Residuals, junctions and signs. ----

def du(s: Nat, c: Nat, l: Nat, n: Nat) -> Real:
    return (real(n) + 1) * u(s, c, l, n + 1)

def ddu(s: Nat, c: Nat, l: Nat, n: Nat) -> Real:
    return (real(n) + 1) * du(s, c, l, n + 1)

def kinetic(s: Nat, c: Nat, l: Nat, n: Nat) -> Real:
    return A * ((real(4) if c == 0 else 2) * J(s) ** 2 * sum(0 if n < j else xy(s, 1, 2, j) * (u(s, c, l, n - j) - u(s, 1 - c, l, n - j)) for j in range(4))
                - sum(0 if n < j else xy(s, 3, 4, j) * ddu(s, c, l, n - j) for j in range(8))
                - 2 * half(s) * sum(0 if n < j else xy(s, 2, 4, j) * du(s, c, l, n - j) for j in range(7))
                + 2 * kappa() * J(s) * (sum(0 if n < j else xy(s, 3, 2, j) * du(s, c, l, n - j) for j in range(6))
                                        + J(s) * sum(0 if n < j else xy(s, 2, 1, j) * u(s, c, l, n - j) for j in range(4))))

def cubed(s: Nat, c: Nat, l: Nat, n: Nat) -> Real:
    return A * J(s) ** 2 * sum(0 if n < j else xy(s, 3, 0, j) * u(s, c, l, n - j) for j in range(4))

# Sums over levels k cancel from the top down, so they stay exact.
def residual(s: Nat, c: Nat, n: Nat) -> Real:
    @table(nl() + 1)
    def y(l: Nat) -> Real:
        return cubed(s, c, l, n)
    return sum((kinetic(s, c, k, n) + (0 if n < sh(s) else product(s, c, k, n - sh(s))) if k < nl() + 1 else 0) + sum(excess(m) * y(l) if m + l == k else 0 for m in range(nl()) for l in range(nl() + 1)) for k in range(2 * nl() + 1))

def gResidual(s: Nat, k: Nat, n: Nat) -> Real:
    return sum(den * sum(0 if n < j else xy(s, 0, 3, j) * ((real(n - j) + 1) * g(s, k, l, n - j + 1)) for j in range(4))
               + J(s) * mN * sum(0 if n < j else xy(s, 0, 1, j) * g(s, k, l, n - j) for j in range(2))
               + J(s) * 2 * k * cN * sum(0 if n < j else xy(s, 1, 0, j) * g(s, k, l, n - j) for j in range(2)) for l in range(nl()))

def gAt(s: Nat, k: Nat, l: Nat, t: Real) -> Real:
    return sum(g(s, k, l, n) * t ** n for n in range(M(s)))

# J ** j times derivative j with respect to r.
def uAt(s: Nat, c: Nat, j: Nat, l: Nat, t: Real) -> Real:
    return (sum(u(s, c, l, n) * t ** n for n in range(N(s))) if j == 0 else
            (1 - bend(s) * t) ** 2 * sum(du(s, c, l, n) * t ** n for n in range(N(s))) if j == 1 else
            (1 - bend(s) * t) ** 4 * sum(ddu(s, c, l, n) * t ** n for n in range(N(s)))
            - 2 * bend(s) * (1 - bend(s) * t) ** 3 * sum(du(s, c, l, n) * t ** n for n in range(N(s))))

@table(S(), 2, nl() + 1)
def uNorm(s: Nat, c: Nat, l: Nat) -> Real:
    return sum(abs(u(s, c, l, n)) for n in range(N(s)))

@table(S(), 2, nl())
def wNorm(s: Nat, c: Nat, l: Nat) -> Real:
    return sum(abs(W(s, c, l, n)) for n in range(M(s) + 3))

# The exponentials are within eg(s) * r of their polynomials.
def eg(s: Nat) -> Real:
    return (s + 1) * owt(egBits(s))

delta = owt(deltaBits())

assert 0 < S() and 0 < nl() and N(S()) == 0 and edge(0) == 0 and mid(0) == 0 and bend(0) == 0 and 0 < sh(0) and 0 < half(0) and all(sum(g(0, k, l, 0) for l in range(nl())) == 1 for k in range(3)) and all(residual(0, c, 0) == 0 and sum(V(0, c, l, 0) for l in range(nl())) == 0 for c in range(2)) and sum(u(0, 0, l, 0) - u(0, 1, l, 0) for l in range(nl() + 1)) == 0

assert all(0 < half(s + 1) and 0 <= bend(s + 1) and bend(s + 1) < 1 and edge(s + 1) * (1 - bend(s)) == mid(s) + half(s) and edge(s + 1) * (1 + bend(s + 1)) == mid(s + 1) - half(s + 1) and half(0) <= edge(s + 1) and lev(s) <= nl() and M(s) + 3 <= md(s) * B() and M(s) + 3 + N(s) <= nb(s) * B() for s in range(S()))

assert all(sum(abs(gResidual(s, k, n)) for n in range(M(s) + 3)) <= den * J(s) * (1 - bend(s)) * eg(s) for s in range(S()) for k in range(3))

assert all(abs(sum(gAt(s, k, l, 1) - gAt(s + 1, k, l, -1) for l in range(nl()))) <= (eg(s + 1) - eg(s)) * edge(s + 1) for s in range(S() - 1) for k in range(3))

@table(S(), 2)
def error(s: Nat, c: Nat) -> Real:
    return ((sum(abs(residual(s, c, n)) for n in range(nb(s) * B() + sh(s) + 7))
             + sum(0 if m + l < lev(s) else wNorm(s, c, m) * uNorm(s, c, l) for m in range(nl()) for l in range(nl() + 1))
             + sum(abs(sum(V(s, c, l, n) for l in range(nl()))) for n in range(sh(s)))) / (half(0) * A * J(s) ** 2 * (1 - bend(s)) ** 3)
            + 100 * sN * den / A * (18 * (mN * edge(s + 1)) ** 2 + 48 * den * (mN * edge(s + 1)) + 48 * den ** 2) * eg(s))

assert all(error(s, c) <= delta * exp(kappa() * edge(s)) and sum(uNorm(s, c, l) for l in range(nl() + 1)) <= 1 for s in range(S()) for c in range(2))

def jump(s: Nat, c: Nat, j: Nat) -> Real:
    return sum(uAt(s, c, j, l, 1) * J(s + 1) ** j - uAt(s + 1, c, j, l, -1) * J(s) ** j for l in range(nl() + 1))

assert all(abs(jump(s, c, j)) <= delta * kappa() ** j * exp(kappa() * edge(s + 1)) * (J(s) ** j * J(s + 1) ** j) for s in range(S()) for c in range(2) for j in range(3)) and all(jump(s, c, 0) == 0 for s in range(S() - 1) for c in range(2))

# The two combinations that must be positive: u_0 and 2 u_1 - u_0.
def cone(s: Nat, c: Nat, n: Nat) -> Real:
    return (1 - 2 * real(c)) * sum(u(s, 0, l, n) for l in range(nl() + 1)) + 2 * real(c) * sum(u(s, 1, l, n) for l in range(nl() + 1))

@table(S(), 2)
def coneSlack(s: Nat, c: Nat) -> Real:
    return sum(abs(cone(s, c, n)) * n for n in range(32)) / 512 + sum(abs(cone(s, c, 32 + n)) for n in range(N(s)))

assert all(2 / big() + coneSlack(s, c) <= sum(cone(s, c, n) * (1 - real(i) / 512) ** n for n in range(32)) for s in range(S()) for c in range(2) for i in range(513 if s == 0 else 1025))

# ---- Part 4. The moments of four weights on each piece. ----
# Weight f is exp(-(linear(f) r + square(f) r ** 2) / den) / ((x0 + x1 t) Y ** 4). The factor is X, or X / t on piece 0.

def nm() -> Nat: ...                # The number of limbs of a moment,
def width() -> Nat: ...             # and their bits.
def registers() -> Nat: ...
def factor(i: Nat, j: Nat) -> Nat: ...
def regOf(s: Nat, f: Nat) -> Nat: ...
def taylorTerms() -> Nat: ...       # For each limb.
def K(s: Nat) -> Nat: ...           # Only the moments K q to K q + 3 are stored,
def Q(s: Nat, f: Nat) -> Nat: ...   # for q up to Q,
def top(s: Nat, f: Nat) -> Nat: ... # in slot top - q.
def slots() -> Nat: ...
def slot(z: Nat, j: Nat) -> Nat: ...  # Its s, f, q and bits.

def linear(f: Nat) -> Real:
    return 2 * kappa() * den + (0 if f == 0 else mN)

def square(f: Nat) -> Real:
    return (f - 1) * cN

def exponent(s: Nat, f: Nat) -> Real:
    return linear(f) * edge(s) + square(f) * edge(s) ** 2

# Register i is close to exp(-regX(i) / den). Register 0 is 1, register 1 is a Taylor sum, and the rest are products.
@table(registers())
def regX(i: Nat) -> Real:
    return i * owt(width() // taylorTerms()) if i < 2 else sum(regX(factor(i, j)) if factor(i, j) < i else 0 for j in range(2))

order = nm() * taylorTerms()

def taylor(j: Nat) -> Real:
    return (-regX(1)) ** j * prod(den * (j + i + 1) for i in range(order - j))

@table(nm())
def taylorLevel(l: Nat) -> Real:
    return sum(taylor(l * taylorTerms() + j) for j in range(taylorTerms()))

@table(registers(), nm())
def reg(i: Nat, l: Nat) -> Real:
    def operand(j: Nat, m: Nat) -> Real:
        return reg(factor(i, j), m) if factor(i, j) < i else 0
    def level(k: Nat) -> Real:
        return 0 if nm() <= k else taylorLevel(k) if i == 1 else sum(operand(0, m) * operand(1, k - m) for m in range(k + 1))
    d = taylor(0) if i == 1 else 1
    p = (l + 1) * width()
    return real(1 - l) if i == 0 else quotient(sum(level(k) - (d * reg(i, k) if k < l else 0) for k in range(l + 1)), d, p) + quotient(level(l + 1), d, p)

@table(registers())
def regDefect(i: Nat) -> Real:
    return (abs(1 - sum(reg(0, l) for l in range(nm()))) if i == 0 else
            abs(sum(taylorLevel(l) - taylor(0) * reg(1, l) for l in range(nm()))) / taylor(0) + 2 * (regX(1) / den) ** order if i == 1 else
            abs(sum((-reg(i, k) if k < nm() else 0) + sum(reg(factor(i, 0), m) * reg(factor(i, 1), l) if m + l == k else 0 for m in range(nm()) for l in range(nm())) for k in range(2 * nm()))))

@table(registers())
def regErr(i: Nat) -> Real:
    return 1.001 * (regDefect(i) + sum(regErr(factor(i, j)) if factor(i, j) < i else 0 for j in range(2)))

assert 0 < order and regX(1) <= den and all(0 <= regX(i) and (regDefect(i) <= regErr(i) if i < 2 else factor(i, 0) < i and factor(i, 1) < i and regX(i) == regX(factor(i, 0)) + regX(factor(i, 1)) and regDefect(i) + regErr(factor(i, 0)) + (1 + regErr(factor(i, 0))) * regErr(factor(i, 1)) <= regErr(i)) for i in range(registers()))

def start(s: Nat) -> Real:
    return 0 if s == 0 else -1

def x0(s: Nat) -> Real:
    return half(s) if s == 0 else mid(s)

def x1(s: Nat) -> Real:
    return 0 if s == 0 else half(s)

# The moments satisfy a recurrence, from the derivative of t ** (n + 1) exp(...) / Y ** pole(f).
def pole(f: Nat) -> Nat:
    return 2 if f < 2 else 1

def recBase(s: Nat, f: Nat, a: Nat, i: Nat) -> Real:
    return den * xy(s, 0, 4 - pole(f), i) if a == 0 else 0 if i == 0 else den * pole(f) * bend(s) * xy(s, 0, 3 - pole(f), i - 1) - J(s) * (linear(f) * xy(s, 0, 2 - pole(f), i - 1) + 2 * square(f) * xy(s, 1, 0, i - 1))

@table(S(), 4, 2, 5)
def recPart(s: Nat, f: Nat, a: Nat, i: Nat) -> Real:
    return x0(s) * recBase(s, f, a, i) + (0 if i == 0 else x1(s) * recBase(s, f, a, i - 1))

reach = min(30000, 2 * maxNb() * B())

@table(S(), 4, reach, 5)
def coTable(s: Nat, f: Nat, n: Nat, i: Nat) -> Real:
    return (n + 1) * recPart(s, f, 0, i) + recPart(s, f, 1, i)

def co(s: Nat, f: Nat, n: Nat, i: Nat) -> Real:
    return coTable(s, f, n, i) if n < reach else (n + 1) * recPart(s, f, 0, i) + recPart(s, f, 1, i)

@table(S(), 4, 6)
def endScale(s: Nat, f: Nat, j: Nat) -> Real:
    return (1 if j == 4 else (1 - bend(s)) ** pole(f)) * (1 if j == 5 else (1 - bend(s) * start(s)) ** pole(f))

# Rewrites a combination of the moments n to n + 3 in those that are `steps` later (j < 4) and the exponential's values
# at the two ends (j = 4, 5). The result is the numerator of coefficient j.
def push(s: Nat, f: Nat, j: Nat, steps: Nat, n: Nat, c0: Real, c1: Real, c2: Real, c3: Real, b: Real) -> Real:
    d = co(s, f, n, 0)
    return ((c0 if j == 0 else c1 if j == 1 else c2 if j == 2 else c3 if j == 3 else b) * endScale(s, f, j) if steps == 0 else
            push(s, f, j, steps - 1, n + 1, d * c1 - c0 * co(s, f, n, 1), d * c2 - c0 * co(s, f, n, 2), d * c3 - c0 * co(s, f, n, 3), c0 * -co(s, f, n, 4),
                 0 if j < 4 else d * b + c0 * (den if j == 4 else -den * start(s) ** (n + 1))))

def leads(s: Nat, f: Nat, n: Nat, steps: Nat) -> Real:
    return prod(co(s, f, n + i, 0) for i in range(steps))

def gamma(s: Nat, f: Nat, q: Nat, i: Nat, j: Nat) -> Real:
    return leads(s, f, q * K(s), i) * push(s, f, j, K(s) - i, q * K(s) + i, 1, 0, 0, 0, 0)

def common(s: Nat, f: Nat, q: Nat) -> Real:
    return leads(s, f, q * K(s), K(s)) * endScale(s, f, 0)

@table(slots(), 4, 6)
def transfer(z: Nat, i: Nat, j: Nat) -> Real:
    return gamma(slot(z, 0), slot(z, 1), slot(z, 2), i, j)

@table(slots())
def divisor(z: Nat) -> Real:
    return common(slot(z, 0), slot(z, 1), slot(z, 2))

# A bound on all the moments and on the two end values.
@table(S(), 4)
def ceiling(s: Nat, f: Nat) -> Real:
    return exp(-exponent(s, f) / den) * (1 + 2 / ((x0(s) - x1(s)) * (1 - bend(s)) ** 4))

def endLimb(s: Nat, f: Nat, j: Nat, l: Nat) -> Real:
    return reg(regOf(s + 5 - j, f), l)

# Guesses again: every fourth slot in turn, and then the others in parallel.
def link(z: Nat, i: Nat, j: Nat) -> Real:
    return transfer(z, i, j) if i < 4 else divisor(z) if i == j else 0

@table(slots() // 4, 6, 6)
def chain1(y: Nat, i: Nat, j: Nat) -> Real:
    return link(4 * y + 1, i, j)

@table(slots() // 4, 6, 6)
def chain2(y: Nat, i: Nat, j: Nat) -> Real:
    return sum(link(4 * y + 2, i, m) * chain1(y, m, j) for m in range(6))

@table(slots() // 4, 6, 6)
def chain3(y: Nat, i: Nat, j: Nat) -> Real:
    return sum(link(4 * y + 3, i, m) * chain2(y, m, j) for m in range(6))

@table(slots() // 4, 6, 6)
def chain4(y: Nat, i: Nat, j: Nat) -> Real:
    return sum(link(4 * y, i, m) * chain3(y - 1, m, j) for m in range(6))

@table(slots() // 4, 2, nm(), 4)
def coarse(y: Nat, ph: Nat, l: Nat, i: Nat) -> Real:
    z = 4 * y
    def old(j: Nat) -> Real:
        return endLimb(slot(z, 0), slot(z, 1), j, l) if 3 < j else coarse(y - 1, 1, l, j) if 0 < y else 0
    d = chain4(y, 4, 4)
    p = min((l + 1) * width(), slot(z, 3))
    return (0 if slot(z, 3) == 0 or slot(z, 3) + (1 - ph) * width() <= l * width() else
            sum(chain4(y, i, j) * old(j) for j in range(6)) if ph == 0 else
            quotient(sum(coarse(y, 0, k, i) - (d * coarse(y, ph, k, i) if k < l else 0) for k in range(l + 1)), d, p) + (quotient(coarse(y, 0, l + 1, i), d, p) if l + 1 < nm() else 0))

def chain(z: Nat, i: Nat, j: Nat) -> Real:
    return chain1(z // 4, i, j) if z % 4 == 1 else chain2(z // 4, i, j) if z % 4 == 2 else chain3(z // 4, i, j)

def fineLevel(z: Nat, i: Nat, l: Nat) -> Real:
    return sum(chain(z, i, j) * (coarse(z // 4, 1, l, j) if j < 4 else endLimb(slot(z, 0), slot(z, 1), j, l)) for j in range(6)) if l < nm() else 0

@table(slots(), 4)
def fine0(z: Nat, i: Nat) -> Real:
    return quotient(fineLevel(z, i, 0), chain(z, 4, 4), min(1 * width(), slot(z, 3))) + quotient(fineLevel(z, i, 1), chain(z, 4, 4), min(1 * width(), slot(z, 3))) if 0 < z % 4 and 0 * width() < slot(z, 3) else 0

def fineLeft0(z: Nat, i: Nat) -> Real:
    return fineLevel(z, i, 0) - chain(z, 4, 4) * fine0(z, i)

@table(slots(), 4)
def fine1(z: Nat, i: Nat) -> Real:
    return quotient(fineLeft0(z, i) + fineLevel(z, i, 1), chain(z, 4, 4), min(2 * width(), slot(z, 3))) + quotient(fineLevel(z, i, 2), chain(z, 4, 4), min(2 * width(), slot(z, 3))) if 0 < z % 4 and 1 * width() < slot(z, 3) else 0

def fineLeft1(z: Nat, i: Nat) -> Real:
    return fineLeft0(z, i) + fineLevel(z, i, 1) - chain(z, 4, 4) * fine1(z, i)

# Left out here: 46 repetitive lines, which define fine2, fineLeft2, fine3, fineLeft3, fine4, fineLeft4, fine5, fineLeft5, fine6, fineLeft6, fine7, fineLeft7 and more.

def seed(z: Nat, i: Nat, l: Nat) -> Real:
    return coarse(z // 4, 1, l, i) if z % 4 == 0 else fine0(z, i) if l == 0 else fine1(z, i) if l == 1 else fine2(z, i) if l == 2 else fine3(z, i) if l == 3 else fine4(z, i) if l == 4 else fine5(z, i) if l == 5 else fine6(z, i) if l == 6 else fine7(z, i) if l == 7 else fine8(z, i) if l == 8 else 0

def state(s: Nat, f: Nat, q: Nat, j: Nat, l: Nat) -> Real:
    return seed(top(s, f) - q, j, l) if j < 4 else endLimb(s, f, j, l)

def defect(s: Nat, f: Nat, q: Nat, i: Nat) -> Real:
    return abs(sum(sum(transfer(top(s, f) - q, i, j) * state(s, f, q + 1, j, l) for j in range(6)) - divisor(top(s, f) - q) * state(s, f, q, i, l) for l in range(nm())))

@table(slots(), 4)
def slotDefect(z: Nat, i: Nat) -> Real:
    return 0 if slot(z, 3) == 0 else defect(slot(z, 0), slot(z, 1), slot(z, 2), i)

@table(slots(), 4)
def seedErr(z: Nat, i: Nat) -> Real:
    def old(j: Nat) -> Real:
        return regErr(regOf(slot(z, 0) + 5 - j, slot(z, 1))) if 3 < j else seedErr(z - 1, j) if 0 < z else 0
    return (1 + owt(12)) * (ceiling(slot(z, 0), slot(z, 1)) if slot(z, 3) == 0 else (slotDefect(z, i) + sum(abs(transfer(z, i, j)) * old(j) for j in range(6))) / divisor(z))

def stateErr(s: Nat, f: Nat, q: Nat, j: Nat) -> Real:
    return seedErr(top(s, f) - q, j) if j < 4 else regErr(regOf(s + 5 - j, f))

assert all(4 <= K(s) and all(ceiling(s, f) + abs(sum(state(s, f, Q(s, f), i, l) for l in range(nm()))) <= stateErr(s, f, Q(s, f), i) for i in range(4)) and (Q(s, f) == 0 or all(regOf(s + j, f) < registers() and regX(regOf(s + j, f)) == exponent(s + j, f) for j in range(2))) for s in range(S()) for f in range(4))

assert all(slot(top(s, f) - q, 0) == s and slot(top(s, f) - q, 1) == f and slot(top(s, f) - q, 2) == q and 0 < divisor(top(s, f) - q) and all(defect(s, f, q, i) + sum(abs(transfer(top(s, f) - q, i, j)) * stateErr(s, f, q + 1, j) for j in range(6)) <= divisor(top(s, f) - q) * stateErr(s, f, q, i) for i in range(4)) for s in range(S()) for f in range(4) for q in range(Q(s, f)))

# ---- Part 5. The energy of the amplitudes, to twice their precision. ----
# Integral 0 is the kinetic energy, 1 is the norm, and 2 to 4 are the three exponentials of the potential.
# Integral i has weight i - 1. Stage 0 does integral 0, and stage 1 does the others.

def radix(s: Nat, i: Nat) -> Nat: ...
def sumBits(s: Nat, i: Nat) -> Nat: ...
def claimWord(s: Nat, i: Nat, l: Nat, j: Nat) -> Nat: ...

@table(S(), 5, ne)
def claim(s: Nat, i: Nat, l: Nat) -> Real:
    return sum(claimWord(s, i, l, j + 1) * two(64 * j) for j in range(words())) * (real(claimWord(s, i, l, 0)) - 1) * owt((l + 1) * width())

def merged(s: Nat, c: Nat, l: Nat, n: Nat) -> Real:
    return u(s, c, l, n) + (u(s, c, nl(), n) if l == nl() - 1 else 0)

# The polynomials to be squared.
def root(s: Nat, stage: Nat, v: Nat, l: Nat, n: Nat) -> Real:
    return (merged(s, v, l, n) if stage == 1 else
            2 * J(s) * sum(0 if n < j else xy(s, 0, 1, j) * (merged(s, 0, l, n - j) - merged(s, 1, l, n - j)) for j in range(2)) if v == 2 else
            sum(0 if n < j else xy(s, 1, 2, j) * ((real(n - j) + 1) * merged(s, v, l, n - j + 1)) for j in range(4))
            - kappa() * J(s) * sum(0 if n < j else xy(s, 1, 0, j) * merged(s, v, l, n - j) for j in range(2)))

# The cubic that multiplies sum of squares o in integral i.
@table(S(), 5, 2, 4)
def cubic(s: Nat, i: Nat, o: Nat, j: Nat) -> Real:
    return (xy(s, 1, 0, j) if i == 0 else (o + 1) * J(s) * (xy(s, 3, 0, j) if i == 1 else
            (1 if i == 2 else -1 if i == 3 else 0) * mN * mN * xy(s, 2, 1, j) + (-2 if i == 3 else 1) * (-4 if o == 0 else 2) * (mN * mN * xy(s, 2, 1, j) + 3 * mN * den * xy(s, 1, 2, j) + 3 * den * den * xy(s, 0, 3, j))))

# A bound on the total distance of a stage's integrals from their claimed values.
def stageError(s: Nat, stage: Nat) -> Real:
    b1 = radix(s, 0)
    b2 = radix(s, 1)
    b3 = radix(s, 2)
    b4 = radix(s, 3)
    size = 1 * b4 * b3 * b2 * b1
    levels = 2 * nl() - 1
    @table(3 - stage, nl(), 1, size)
    def f0(v: Nat, l: Nat, p: Nat, n: Nat) -> Real:
        return root(s, stage, v, l, n)
    @table(3 - stage, nl(), (2 * b1 - 1), 1 * b4 * b3 * b2)
    def f1(v: Nat, l: Nat, p: Nat, n: Nat) -> Real:
        return sum(pw(b1, p % (2 * b1 - 1), i) * f0(v, l, p // (2 * b1 - 1), n * b1 + i) for i in range(b1))
    @table(3 - stage, nl(), (2 * b1 - 1) * (2 * b2 - 1), 1 * b4 * b3)
    def f2(v: Nat, l: Nat, p: Nat, n: Nat) -> Real:
        return sum(pw(b2, p % (2 * b2 - 1), i) * f1(v, l, p // (2 * b2 - 1), n * b2 + i) for i in range(b2))
    @table(3 - stage, nl(), (2 * b1 - 1) * (2 * b2 - 1) * (2 * b3 - 1), 1 * b4)
    def f3(v: Nat, l: Nat, p: Nat, n: Nat) -> Real:
        return sum(pw(b3, p % (2 * b3 - 1), i) * f2(v, l, p // (2 * b3 - 1), n * b3 + i) for i in range(b3))
    @table(3 - stage, nl(), (2 * b1 - 1) * (2 * b2 - 1) * (2 * b3 - 1) * (2 * b4 - 1), 1)
    def f4(v: Nat, l: Nat, p: Nat, n: Nat) -> Real:
        return sum(pw(b4, p % (2 * b4 - 1), i) * f3(v, l, p // (2 * b4 - 1), n * b4 + i) for i in range(b4))
    @table(1 + stage, levels, (2 * b1 - 1) * (2 * b2 - 1) * (2 * b3 - 1) * (2 * b4 - 1), 1)
    def a4(o: Nat, k: Nat, p: Nat, n: Nat) -> Real:
        return sum((0 if l < m else f4(o + v, m, p, 0) * f4(o + v, l, p, 0) * real((1 if m == l else 2) * (1 + v % 2))) if m + l == k else 0 for v in range(3 - 2 * stage) for m in range(nl()) for l in range(nl()))
    @table(1 + stage, levels, (2 * b1 - 1) * (2 * b2 - 1) * (2 * b3 - 1), 2 * (1 * b4) - 1)
    def a3(o: Nat, k: Nat, p: Nat, n: Nat) -> Real:
        return sum(sum(lagrange(b4, x, e * b4 + n % b4) * (a4(o, k, p * (2 * b4 - 1) + x, n // b4 - e) + a4(o, k, p * (2 * b4 - 1) + (2 * b4 - 2 - x), n // b4 - e) if (e * b4 + n % b4) % 2 == 0 else a4(o, k, p * (2 * b4 - 1) + x, n // b4 - e) - a4(o, k, p * (2 * b4 - 1) + (2 * b4 - 2 - x), n // b4 - e)) for x in range(b4 - 1))
                   + lagrange(b4, b4 - 1, e * b4 + n % b4) * a4(o, k, p * (2 * b4 - 1) + (b4 - 1), n // b4 - e) if e <= n // b4 and n // b4 - e < 2 * (1) - 1 and e * b4 + n % b4 < 2 * b4 - 1 else 0 for e in range(2))
    @table(1 + stage, levels, (2 * b1 - 1) * (2 * b2 - 1), 2 * (1 * b4 * b3) - 1)
    def a2(o: Nat, k: Nat, p: Nat, n: Nat) -> Real:
        return sum(sum(lagrange(b3, x, e * b3 + n % b3) * (a3(o, k, p * (2 * b3 - 1) + x, n // b3 - e) + a3(o, k, p * (2 * b3 - 1) + (2 * b3 - 2 - x), n // b3 - e) if (e * b3 + n % b3) % 2 == 0 else a3(o, k, p * (2 * b3 - 1) + x, n // b3 - e) - a3(o, k, p * (2 * b3 - 1) + (2 * b3 - 2 - x), n // b3 - e)) for x in range(b3 - 1))
                   + lagrange(b3, b3 - 1, e * b3 + n % b3) * a3(o, k, p * (2 * b3 - 1) + (b3 - 1), n // b3 - e) if e <= n // b3 and n // b3 - e < 2 * (1 * b4) - 1 and e * b3 + n % b3 < 2 * b3 - 1 else 0 for e in range(2))
    @table(1 + stage, levels, (2 * b1 - 1), 2 * (1 * b4 * b3 * b2) - 1)
    def a1(o: Nat, k: Nat, p: Nat, n: Nat) -> Real:
        return sum(sum(lagrange(b2, x, e * b2 + n % b2) * (a2(o, k, p * (2 * b2 - 1) + x, n // b2 - e) + a2(o, k, p * (2 * b2 - 1) + (2 * b2 - 2 - x), n // b2 - e) if (e * b2 + n % b2) % 2 == 0 else a2(o, k, p * (2 * b2 - 1) + x, n // b2 - e) - a2(o, k, p * (2 * b2 - 1) + (2 * b2 - 2 - x), n // b2 - e)) for x in range(b2 - 1))
                   + lagrange(b2, b2 - 1, e * b2 + n % b2) * a2(o, k, p * (2 * b2 - 1) + (b2 - 1), n // b2 - e) if e <= n // b2 and n // b2 - e < 2 * (1 * b4 * b3) - 1 and e * b2 + n % b2 < 2 * b2 - 1 else 0 for e in range(2))
    @table(1 + stage, levels, 1, 2 * (1 * b4 * b3 * b2 * b1) - 1)
    def a0(o: Nat, k: Nat, p: Nat, n: Nat) -> Real:
        return sum(sum(lagrange(b1, x, e * b1 + n % b1) * (a1(o, k, p * (2 * b1 - 1) + x, n // b1 - e) + a1(o, k, p * (2 * b1 - 1) + (2 * b1 - 2 - x), n // b1 - e) if (e * b1 + n % b1) % 2 == 0 else a1(o, k, p * (2 * b1 - 1) + x, n // b1 - e) - a1(o, k, p * (2 * b1 - 1) + (2 * b1 - 2 - x), n // b1 - e)) for x in range(b1 - 1))
                   + lagrange(b1, b1 - 1, e * b1 + n % b1) * a1(o, k, p * (2 * b1 - 1) + (b1 - 1), n // b1 - e) if e <= n // b1 and n // b1 - e < 2 * (1 * b4 * b3 * b2) - 1 and e * b1 + n % b1 < 2 * b1 - 1 else 0 for e in range(2)) / (1 * scale(b4) * scale(b3) * scale(b2) * scale(b1))
    blocks = (2 * size + 2) // K(s) + 1
    jobs = 1 + 3 * stage
    def used(i: Nat) -> Nat:
        return min(blocks, Q(s, stage + i - 1))
    @table(jobs, levels, blocks * K(s))
    def integrand(i: Nat, k: Nat, n: Nat) -> Real:
        return sum(0 if n + (1 - s) < j else cubic(s, stage + i, o, j) * (a0(o, k, 0, n + (1 - s) - j) if n + (1 - s) - j < 2 * size - 1 else 0) for o in range(1 + stage) for j in range(4))
    @table(jobs, blocks, 6, K(s))
    def weights(i: Nat, q: Nat, j: Nat, n: Nat) -> Real:
        return gamma(s, stage + i - 1, q, n, j) if q < used(i) else 0
    @table(jobs, blocks, 6, levels)
    def block(i: Nat, q: Nat, j: Nat, k: Nat) -> Real:
        return sum(weights(i, q, j, n) * integrand(i, k, q * K(s) + n) for n in range(K(s)))
    def under(i: Nat, q: Nat) -> Real:
        return divisor(top(s, stage + i - 1) - q)
    @table(jobs, blocks, 6)
    def limb0(i: Nat, q: Nat, j: Nat) -> Real:
        return quotient(block(i, q, j, 0), under(i, q), min(1 * width(), sumBits(s, stage + i))) if q < used(i) else 0
    def limbLeft0(i: Nat, q: Nat, j: Nat) -> Real:
        return block(i, q, j, 0) - under(i, q) * limb0(i, q, j)
    @table(jobs, blocks, 6)
    def limb1(i: Nat, q: Nat, j: Nat) -> Real:
        return quotient(limbLeft0(i, q, j) + block(i, q, j, 1), under(i, q), min(2 * width(), sumBits(s, stage + i))) if q < used(i) else 0
    def limbLeft1(i: Nat, q: Nat, j: Nat) -> Real:
        return limbLeft0(i, q, j) + block(i, q, j, 1) - under(i, q) * limb1(i, q, j)
    @table(jobs, blocks, 6)
    def limb2(i: Nat, q: Nat, j: Nat) -> Real:
        return quotient(limbLeft1(i, q, j) + block(i, q, j, 2), under(i, q), min(3 * width(), sumBits(s, stage + i))) if q < used(i) else 0
    def limbLeft2(i: Nat, q: Nat, j: Nat) -> Real:
        return limbLeft1(i, q, j) + block(i, q, j, 2) - under(i, q) * limb2(i, q, j)
    @table(jobs, blocks, 6)
    def limb3(i: Nat, q: Nat, j: Nat) -> Real:
        return quotient(limbLeft2(i, q, j) + block(i, q, j, 3), under(i, q), min(4 * width(), sumBits(s, stage + i))) if q < used(i) else 0
    def limbLeft3(i: Nat, q: Nat, j: Nat) -> Real:
        return limbLeft2(i, q, j) + block(i, q, j, 3) - under(i, q) * limb3(i, q, j)
    @table(jobs, blocks, 6)
    def limb4(i: Nat, q: Nat, j: Nat) -> Real:
        return quotient(limbLeft3(i, q, j) + block(i, q, j, 4), under(i, q), min(5 * width(), sumBits(s, stage + i))) if q < used(i) else 0
    def limbLeft4(i: Nat, q: Nat, j: Nat) -> Real:
        return limbLeft3(i, q, j) + block(i, q, j, 4) - under(i, q) * limb4(i, q, j)
    @table(jobs, blocks, 6)
    def limb5(i: Nat, q: Nat, j: Nat) -> Real:
        return quotient(limbLeft4(i, q, j) + 0, under(i, q), min(6 * width(), sumBits(s, stage + i))) if q < used(i) else 0
    def limbLeft5(i: Nat, q: Nat, j: Nat) -> Real:
        return limbLeft4(i, q, j) + 0 - under(i, q) * limb5(i, q, j)
    @table(jobs, blocks, 6)
    def limb6(i: Nat, q: Nat, j: Nat) -> Real:
        return quotient(limbLeft5(i, q, j) + 0, under(i, q), min(7 * width(), sumBits(s, stage + i))) if q < used(i) else 0
    def rounded(i: Nat, q: Nat, j: Nat, l: Nat) -> Real:
        return limb0(i, q, j) if l == 0 else limb1(i, q, j) if l == 1 else limb2(i, q, j) if l == 2 else limb3(i, q, j) if l == 3 else limb4(i, q, j) if l == 4 else limb5(i, q, j) if l == 5 else limb6(i, q, j) if l == 6 else 0
    def distance(i: Nat) -> Real:
        f = stage + i - 1
        return (abs(sum((-((J(s) if stage == 0 else 1) * claim(s, stage + i, k)) if k < ne else 0) + sum(sum(rounded(i, q, j, m) * state(s, f, q + 1, j, l) for q in range(used(i)) for j in range(6)) if m + l == k else 0 for m in range(ne) for l in range(nm())) for k in range(ne + nm())))
                + sum(abs(sum((block(i, q, j, k) if k < levels else 0) - under(i, q) * rounded(i, q, j, k) for k in range(ne))) / under(i, q) * ceiling(s, f)
                      + abs(sum(rounded(i, q, j, k) for k in range(ne))) * stateErr(s, f, q + 1, j) for q in range(used(i)) for j in range(6))
                + sum(abs(sum(integrand(i, k, used(i) * K(s) + n) for k in range(levels))) for n in range((blocks - used(i)) * K(s))) * ceiling(s, f))
    return sum(distance(i) for i in range(jobs))

@table(S() + 1)
def totalError(s: Nat) -> Real:
    return 0 if s == 0 else totalError(s - 1) + stageError(s - 1, 0) / J(s - 1) + big() ** 2 * stageError(s - 1, 1)

assert 2 * nl() <= ne and all(N(s) + 3 <= 1 * radix(s, 3) * radix(s, 2) * radix(s, 1) * radix(s, 0) and all(0 < radix(s, i) and radix(s, i) < 25 for i in range(4)) for s in range(S())) and all(lagrange(v, 2 * v - 2 - x, m) == (lagrange(v, x, m) if m % 2 == 0 else -lagrange(v, x, m)) for v in range(25) for x in range(v) for m in range(2 * v - 1))

# ---- Part 6. The errors are small enough. ----

mu = mN / den
cut = cN / den
depth = sum(binding(l) for l in range(ne))
# The potentials over 41.47 are at most U1 * r * exp(-mu r).
U1 = sN / sD / 41.47 * (5 * cut / mu + 12 * (cut + cut ** 2) / mu ** 2 + 12 * cut ** 2 / mu ** 3)
eps = delta * (2 + 2 * S() * (4 * kappa() ** 2 + 4 * kappa() + 8 + U1 / mu))
# A times the expectation of the Hamiltonian over 41.47, plus depth.
balance = sum((sum(A * claim(s, 0, k) - 100 * sN * den * (claim(s, 2, k) + claim(s, 3, k) + claim(s, 4, k)) for s in range(S())) if k < ne else 0) + sum(A * binding(m) * sum(claim(s, 1, l) for s in range(S())) if m + l == k else 0 for m in range(ne) for l in range(ne)) for k in range(2 * ne))

assert show(abs(balance) / A) + show(totalError(S())) <= show(big() ** 5 * eps ** 2 / 2) and 100 * sN * den / A <= big() ** 2 and abs(sum(binding(l) - (excess(l) if l < nl() else 0) - (kappa() ** 2 if l < 1 else 0) for l in range(ne))) <= delta

assert 0 < sigma() and 2 * sigma() <= kappa() and 100 <= big() and 100 * kappa() <= big() and 100 * (U1 / mu) <= big() and 1 <= big() * sigma() and 4 <= big() * (kappa() * sigma()) and edge(S()) + 1 <= big() and exp(sigma() * (rOut() + 2)) <= big() and abs(-depth + kappa() ** 2) <= kappa() * sigma() / 2 and 2 <= rIn() and rIn() <= rOut() and rOut() + 2 < edge(S())

assert sN / sD / 41.47 * exp(-mu * rIn()) * (1 / (mu * rIn())) * (1 + real(4) * 1 * (1 + 3 / (mu * rIn()) + 3 / (mu * rIn()) ** 2)) + kappa() / (rIn() * (1 + rIn())) <= kappa() * sigma() / 2 and big() ** 3 * eps <= exp(-kappa() * (rOut() + 2)) and exp(-kappa() * rOut()) <= big() ** 4 * eps and exp(-kappa() * (edge(S()) - 2)) <= eps and big() ** 20 * eps ** 2 * exp(kappa() * rIn()) ** 2 <= gap
```

The certificate's arrays, by value or by size: S = 25; B = 72; nl = 3; kappa = 0.231536865234375; edge: 26; mid: 26; half: 26; bend: 26; stiff: 25; N: 26; M: 25; nb = [235, 272, 297, 293, 329, 351, 344, 235, 161, 275, 230, 204, 204, 203, 205, 160, 56, 72, 57, 60, 48, 54, 54, 54, 54]; md = [61, 84, 91, 109, 137, 162, 172, 117, 80, 136, 113, 102, 102, 102, 102, 79, 1, 1, 1, 1, 1, 1, 1, 1, 1]; lev = [3, 3, 3, 3, 3, 3, 3, 3, 3, 3, 3, 3, 3, 3, 3, 3, 3, 3, 2, 2, 2, 2, 1, 1, 1]; sh = [3, 0, 0, 0, 0, 0, 0, 0, 0, 0, 0, 0, 0, 0, 0, 0, 0, 0, 0, 0, 0, 0, 0, 0, 0]; egBits: 25; deltaBits = 19425; sigma = 0.0001659393310546875; rIn = 109.3954102934083; rOut = 57937.55952130501; big = 671025.1334924798; prec: 25 × 3; maxM = 12315; maxNb = 351; maxMd = 172; words = 115; stride = 45; extra = 551; eWord: 3 × 116; heavy: 25 × 351 × 3 × 2; gSize: 25 × 3; gWord: 25 × 3 × 274 × 3 × 3 × 116; uWord: 25 × 2 × 4 × 3 × 116; nm = 9; width = 6520; registers = 1659; factor: 1659 × 2; regOf: 26 × 4; taylorTerms = 8; K = [40, 33, 34, 34, 38, 37, 34, 37, 37, 40, 38, 38, 40, 39, 40, 40, 40, 40, 40, 40, 40, 40, 40, 40, 40]; Q: 25 × 4; top: 25 × 4; slots = 40932; slot: 40932 × 4; radix: 25 × 4; sumBits: 25 × 5; claimWord: 25 × 5 × 7 × 116.

The calls to `show` printed:

```text
[2.807731874588965955790356e-11724 +/- 3.68e-11749]
[6.404980649448726505874495e-12644 +/- 3.76e-12669]
[1.057202804999934790651155e-11659 +/- 8.99e-11685]
```

## Proof

Comments that start with `-->` or `/->` are Lean's own output: what is new in the first goal and its hypotheses before the next tactic, apart from very long entries. In them, … is a subterm that hasn't changed since that goal or hypothesis was last shown.

```lean
/-! ## 1. The Hamiltonian, less the bound, is a sum of squares plus a divergence. -/

noncomputable section
namespace Deuteron
open MeasureTheory Filter Topology Set
open scoped ContDiff

lemma mass_pos : 0 < pionMass := by norm_num [pionMass]
lemma cutoff_pos : 0 < cutoff := by norm_num [cutoff]
lemma strength_nonneg : 0 ≤ strength := by norm_num [strength]

/-- The tensor operator along `r` (`c = 0`) and across it (`c = 1`). -/
def tau (c : ℕ) : ℝ := if c = 0 then -4 else 2

/-- The potential in that direction, over 41.47, at the strength `s`. -/
def U (s : ℝ) (c : ℕ) (r : ℝ) : ℝ :=
  -s / 41.47 * Real.exp (-pionMass * r) * (regulator r / (pionMass * r)) *
    (1 + tau c * regulator r * (1 + 3 / (pionMass * r) + 3 / (pionMass * r) ^ 2))

def envelope (s : ℝ) : ℝ :=
  s / 41.47 * (5 * cutoff / pionMass + 12 * (cutoff + cutoff ^ 2) / pionMass ^ 2 +
    12 * cutoff ^ 2 / pionMass ^ 3)

lemma envelope_nonneg {s : ℝ} (hs : 0 ≤ s) : 0 ≤ envelope s := by
  have := mass_pos; have := cutoff_pos; unfold envelope; /-> this✝ : 0 < pionMass;  this : 0 < cutoff  ⊢ 0 ≤ s / 41.47 * (5 * cutoff / pionMass + 12 * (cutoff + cutoff ^ 2) / pionMass ^ 2 + 12 * cutoff ^ 2 / pionMass ^ 3) -/ positivity

lemma abs_tau (c : ℕ) : |tau c| ≤ 4 := by unfold tau; /-> ⊢ |if c = 0 then -4 else 2| ≤ 4 -/ split_ifs <;> norm_num

lemma regulator_mem (r : ℝ) : 0 ≤ regulator r ∧ regulator r ≤ 1 := by
  unfold regulator; rw [sub_nonneg, Real.exp_le_one_iff]
  --> ⊢ -cutoff * r ^ 2 ≤ 0 ∧ 1 - Real.exp (-cutoff * r ^ 2) ≤ 1
  exact ⟨by nlinarith [sq_nonneg r, cutoff_pos], by linarith [Real.exp_pos (-cutoff * r ^ 2)]⟩

lemma abs_U {s : ℝ} (hs : 0 ≤ s) (c : ℕ) {r : ℝ} (hr : 0 < r) :
    |U s c r| ≤ s / 41.47 * Real.exp (-pionMass * r) * (regulator r / (pionMass * r)) *
      (1 + 4 * regulator r * (1 + 3 / (pionMass * r) + 3 / (pionMass * r) ^ 2)) := by
  have hm := mass_pos; have f0 := (regulator_mem r).1
  --> hm : 0 < pionMass;  f0 : 0 ≤ regulator r
  rw [U, abs_mul, neg_div, neg_mul, neg_mul, abs_neg, abs_of_nonneg (by positivity)]
  --> ⊢ … * |1 + tau c * regulator r * …| ≤ s / 41.47 * Real.exp (-pionMass * r) * (regulator r / (pionMass * r)) * (1 + 4 * regulator r * (1 + 3 / (pionMass * r) + 3 / (pionMass * r) ^ 2))
  gcongr
  --> ⊢ |1 + tau c * regulator r * (1 + 3 / (pionMass * r) + 3 / (pionMass * r) ^ 2)| ≤ 1 + 4 * regulator r * (1 + 3 / (pionMass * r) + 3 / (pionMass * r) ^ 2)
  refine (abs_add_le _ _).trans ?_
  --> ⊢ |1| + |…| ≤ …
  rw [abs_one, mul_assoc, abs_mul, abs_of_nonneg (a := regulator r * _) (by positivity), ← mul_assoc]
  --> ⊢ 1 + |tau c| * regulator r * … ≤ …
  gcongr; /-> ⊢ |tau c| ≤ 4 -/ exact abs_tau c

def tail (s r : ℝ) : ℝ :=
  s / 41.47 * Real.exp (-pionMass * r) * (1 / (pionMass * r)) * (1 + 4 * 1 * (1 + 3 / (pionMass * r) + 3 / (pionMass * r) ^ 2))

lemma U_tail {s : ℝ} (hs : 0 ≤ s) (c : ℕ) {a r : ℝ} (ha : 0 < a) (h : a ≤ r) : |U s c r| ≤ tail s a := by
  have hm := mass_pos; obtain ⟨f0, f1⟩ := regulator_mem r; have hr := ha.trans_le h
  --> hm : 0 < pionMass;  f0 : 0 ≤ regulator r;  f1 : regulator r ≤ 1;  hr : 0 < r
  have e : Real.exp (-pionMass * r) ≤ Real.exp (-pionMass * a) := Real.exp_le_exp.2 (by nlinarith)
  refine (abs_U hs c hr).trans ?_
  --> ⊢ s / 41.47 * Real.exp (-pionMass * r) * (regulator r / (pionMass * r)) * (1 + 4 * regulator r * (1 + 3 / (pionMass * r) + 3 / (pionMass * r) ^ 2)) ≤ tail s a
  unfold tail; /-> ⊢ … ≤ s / 41.47 * Real.exp (-pionMass * a) * (1 / (pionMass * a)) * (1 + 4 * 1 * (1 + 3 / (pionMass * a) + 3 / (pionMass * a) ^ 2)) -/ gcongr _ * ?_ * ?_ * ?_ <;> gcongr

lemma U_le {s : ℝ} (hs : 0 ≤ s) (c : ℕ) {r : ℝ} (hr : 0 ≤ r) :
    |U s c r| ≤ envelope s * (r * Real.exp (-pionMass * r)) := by
  rcases hr.eq_or_lt with rfl | hr
  --> hr : 0 ≤ 0  ⊢ |U s c 0| ≤ envelope s * (0 * Real.exp (-pionMass * 0))
  · simp [U]
  --> hr : 0 < r
  have hm := mass_pos; have hc := cutoff_pos
  --> hm : 0 < pionMass;  hc : 0 < cutoff
  obtain ⟨f0, f1⟩ := regulator_mem r
  --> f0 : 0 ≤ regulator r;  f1 : regulator r ≤ 1
  have f2 : regulator r ≤ cutoff * r ^ 2 := by
    unfold regulator; /-> ⊢ 1 - Real.exp (-cutoff * r ^ 2) ≤ cutoff * r ^ 2 -/ linarith [Real.add_one_le_exp (-cutoff * r ^ 2)]
  have f3 : regulator r ≤ (1 + cutoff) * r := by
    rcases le_total r 1 with h | h <;> nlinarith [mul_pos hc hr]
  refine (abs_U hs c hr).trans ?_
  --> ⊢ s / 41.47 * Real.exp (-pionMass * r) * (regulator r / (pionMass * r)) * (1 + 4 * regulator r * (1 + 3 / (pionMass * r) + 3 / (pionMass * r) ^ 2)) ≤ …
  generalize regulator r = f at *
  --> f : ℝ;  f0 : 0 ≤ f;  f1 : f ≤ 1;  f2 : f ≤ cutoff * r ^ 2;  f3 : f ≤ (1 + cutoff) * r
  --> ⊢ … * (f / (pionMass * r)) * (1 + 4 * f * …) ≤ …
  calc _ = s / 41.47 * Real.exp (-pionMass * r) * (f / (pionMass * r)) *
        (1 + 4 * f + 12 * f / (pionMass * r) + 12 * f / (pionMass * r) ^ 2) := by ring
    _ ≤ s / 41.47 * Real.exp (-pionMass * r) * (cutoff * r ^ 2 / (pionMass * r)) *
        (1 + 4 * 1 + 12 * ((1 + cutoff) * r) / (pionMass * r) +
          12 * (cutoff * r ^ 2) / (pionMass * r) ^ 2) := by gcongr
    _ = _ := by unfold envelope; field_simp; /-> ⊢ s * (pionMass * (pionMass * (1 + 4) + 12 * (1 + cutoff)) + cutoff * 12) = s * (pionMass * (pionMass * 5 + 12 * (1 + cutoff)) + cutoff * 12) -/ ring

lemma mul_exp_le {a : ℝ} (ha : 0 < a) (r : ℝ) : r * Real.exp (-a * r) ≤ 1 / a := by
  rw [neg_mul, Real.exp_neg, ← div_eq_mul_inv, div_le_div_iff₀ (Real.exp_pos _) ha]
  linarith [Real.add_one_le_exp (a * r)]

lemma U_bounded {s : ℝ} (hs : 0 ≤ s) (c : ℕ) {r : ℝ} (hr : 0 ≤ r) :
    |U s c r| ≤ envelope s / pionMass := by
  refine (U_le hs c hr).trans ?_
  --> ⊢ envelope s * (r * Real.exp (-pionMass * r)) ≤ envelope s / pionMass
  rw [div_eq_mul_one_div]
  --> ⊢ envelope s * (r * Real.exp (-pionMass * r)) ≤ envelope s * (1 / pionMass)
  exact mul_le_mul_of_nonneg_left (mul_exp_le mass_pos r) (envelope_nonneg hs)

section Algebra
variable (n p : Fin 3 → ℝ) (M : Fin 3 → Fin 3 → ℝ)

def dot (a b : Fin 3 → ℝ) : ℝ := a 0 * b 0 + a 1 * b 1 + a 2 * b 2
/-- The part of a vector that is tangent to the sphere. -/
def across (a : Fin 3 → ℝ) (i : Fin 3) : ℝ := a i - n i * dot n a
/-- The radial derivative, if `M k j` is derivative `j` of component `k`. -/
def mulR (k : Fin 3) : ℝ := dot n (M k)
def mulL (j : Fin 3) : ℝ := dot n fun k => M k j
def tr : ℝ := M 0 0 + M 1 1 + M 2 2
/-- The tangential derivatives of the tangential components. -/
def block (k j : Fin 3) : ℝ :=
  M k j - n k * mulL n M j - mulR n M k * n j + n k * n j * dot n (mulR n M)
def trS : ℝ := tr M - dot n (mulR n M)
def norm2 : ℝ := dot (M 0) (M 0) + dot (M 1) (M 1) + dot (M 2) (M 2)
def normS : ℝ :=
  norm2 M - dot (mulR n M) (mulR n M) - dot (mulL n M) (mulL n M) + dot n (mulR n M) ^ 2
def trSS : ℝ :=
  tr (fun k j => dot (M k) fun i => M i j) - 2 * dot (mulR n M) (mulL n M) + dot n (mulR n M) ^ 2

/-- The squares. The first two hold the radial superpotential `W0 n nᵀ + W1 (1 - n nᵀ)`. The others
are angular, and vanish on the `J = 1` states whose amplitudes have the ratio `t`. -/
def squares (r W0 W1 t : ℝ) : ℝ :=
  (dot n (mulR n M) - W0 * dot n p) ^ 2 + (∑ i, across n (fun k => mulR n M k - W1 * p k) i ^ 2) +
  (∑ i, across n (fun k => mulL n M k - (t - 1) / r * p k) i ^ 2) +
  t * (2 - t) / 2 * (trS n M + 2 * (1 / t - 1) / r * dot n p) ^ 2 +
  t * (2 - t) / 4 * (∑ k, ∑ j, (block n M k j - block n M j k) ^ 2) +
  (1 + (1 - t) ^ 2) / 4 * (∑ k, ∑ j, (block n M k j + block n M j k -
    trS n M * ((if k = j then 1 else 0) - n k * n j)) ^ 2)

lemma squares_nonneg (r W0 W1 : ℝ) {t : ℝ} (h0 : 0 < t) (h2 : t ≤ 2) :
    0 ≤ squares n p M r W0 W1 t := by
  have : 0 ≤ 2 - t := by linarith
  unfold squares; /-> ⊢ 0 ≤ (dot n (mulR n M) - W0 * dot n p) ^ 2 + ∑ i, across n (fun k => mulR n M k - W1 * p k) i ^ 2 + ∑ i, across n (fun k => mulL n M k - (t - 1) / r * p k) i ^ 2 + t * (2 - t) / 2 * (trS n M + 2 * (1 / t - 1) / r * dot n p) ^ 2 + t * (2 - t) / 4 * ∑ k, ∑ j, (block n M k j - block n M j k) ^ 2 + (1 + (1 - t) ^ 2) / 4 * ∑ k, ∑ j, (block n M k j + block n M j k - trS n M * ((if k = j then 1 else 0) - n k * n j)) ^ 2 -/ positivity

/-- The divergences of four vector fields at the point `n`. -/
def div1 : ℝ := 3 * dot p p + 2 * dot p (mulR n M)
def div2 : ℝ := 5 * dot n p ^ 2 + 2 * dot n p * dot n (mulR n M)
def div3 : ℝ := dot n n * (dot p p + dot p (mulL n M) + dot n p * tr M) - 3 * dot n p ^ 2 -
  2 * dot n p * dot n (mulR n M)
def div4 : ℝ := dot p (mulL n M) - dot n p * tr M +
  dot n n * (tr M ^ 2 - tr fun k j => dot (M k) fun i => M i j) -
  2 * tr M * dot n (mulR n M) + 2 * dot (mulR n M) (mulL n M)

variable {n}
lemma across_sq (hn : dot n n = 1) (a : Fin 3 → ℝ) (w : ℝ) :
    ∑ i, across n (fun k => a k - w * p k) i ^ 2 =
      dot a a - 2 * w * dot p a + w ^ 2 * dot p p - (dot n a - w * dot n p) ^ 2 := by
  linear_combination (norm := (simp only [Fin.sum_univ_three, across, dot]; ring))
    (dot n a - w * dot n p) ^ 2 * hn

lemma curl_sq (hn : dot n n = 1) :
    ∑ k, ∑ j, (block n M k j - block n M j k) ^ 2 = 2 * (normS n M - trSS n M) := by
  linear_combination (norm :=
      (simp only [Fin.sum_univ_three, block, normS, trSS, norm2, tr, mulL, mulR, dot]; ring))
    2 * (∑ k, (mulR n M k - mulL n M k) ^ 2) * hn

lemma shear_sq (hn : dot n n = 1) :
    ∑ k, ∑ j, (block n M k j + block n M j k - trS n M * ((if k = j then 1 else 0) - n k * n j)) ^ 2 =
      2 * (normS n M + trSS n M - trS n M ^ 2) := by
  linear_combination (norm :=
      (simp only [Fin.sum_univ_three, block, normS, trSS, trS, norm2, tr, mulL, mulR, dot,
        Fin.reduceEq, if_true, if_false]; ring))
    (2 * (∑ k, (mulR n M k + mulL n M k) ^ 2) + (tr M + dot n (mulR n M)) ^ 2 * (dot n n + 1) -
      (8 * dot n (mulR n M) + 2 * trS n M) * (tr M + dot n (mulR n M))) * hn

/-- The factorization, at the point `r n`. -/
lemma factorization (hn : dot n n = 1) {r t : ℝ} (hr : r ≠ 0) (ht : t ≠ 0) (W0 W1 : ℝ) :
    norm2 M = squares n p M r W0 W1 t + W1 / r * div1 (fun i => r * n i) p M +
      (W0 - W1) / r ^ 3 * div2 (fun i => r * n i) p M +
      (t - 1) * (3 - t) / r ^ 4 * div3 (fun i => r * n i) p M +
      (1 - t) ^ 2 / r ^ 2 * div4 (fun i => r * n i) p M +
      ((4 - 4 / t) / r ^ 2 - W0 ^ 2 - (5 * W0 - 2 * W1) / r) * dot n p ^ 2 +
      ((2 - 2 * t) / r ^ 2 - W1 ^ 2 - 3 * W1 / r) * (dot p p - dot n p ^ 2) := by
  have d1 : ∀ a b : Fin 3 → ℝ, dot (fun i => r * a i) b = r * dot a b := by
    intros; simp only [dot]; /-> ⊢ r * a✝ 0 * b✝ 0 + r * a✝ 1 * b✝ 1 + r * a✝ 2 * b✝ 2 = r * (a✝ 0 * b✝ 0 + a✝ 1 * b✝ 1 + a✝ 2 * b✝ 2) -/ ring
  have d2 : ∀ a b : Fin 3 → ℝ, dot a (fun i => r * b i) = r * dot a b := by
    intros; simp only [dot]; /-> ⊢ a✝ 0 * (r * b✝ 0) + a✝ 1 * (r * b✝ 1) + a✝ 2 * (r * b✝ 2) = r * (a✝ 0 * b✝ 0 + a✝ 1 * b✝ 1 + a✝ 2 * b✝ 2) -/ ring
  have d3 : mulR (fun i => r * n i) M = fun i => r * mulR n M i := funext fun _ => d1 _ _
  have d4 : mulL (fun i => r * n i) M = fun i => r * mulL n M i := funext fun _ => d1 _ _
  have d5 : dot n (mulL n M) = dot n (mulR n M) := by simp only [dot, mulL, mulR]; /-> ⊢ n 0 * (n 0 * M 0 0 + n 1 * M 1 0 + n 2 * M 2 0) + n 1 * (n 0 * M 0 1 + n 1 * M 1 1 + n 2 * M 2 1) + n 2 * (n 0 * M 0 2 + n 1 * M 1 2 + n 2 * M 2 2) = n 0 * (n 0 * M 0 0 + n 1 * M 0 1 + n 2 * M 0 2) + n 1 * (n 0 * M 1 0 + n 1 * M 1 1 + n 2 * M 1 2) + n 2 * (n 0 * M 2 0 + n 1 * M 2 1 + n 2 * M 2 2) -/ ring
  rw [squares, across_sq p hn, across_sq p hn, curl_sq M hn, shear_sq M hn]
  simp only [div1, div2, div3, div4, d1, d2, d3, d4, d5, hn, normS, trSS, trS]
  field_simp; ring

end Algebra

def pd (i : Fin 3) (f : Space → ℝ) (x : Space) : ℝ := fderiv ℝ f x (EuclideanSpace.single i 1)

section Calculus
variable {f g : Space → ℝ} {i : Fin 3} {x : Space}
lemma pd_add (hf : Differentiable ℝ f) (hg : Differentiable ℝ g) :
    pd i (fun x => f x + g x) x = pd i f x + pd i g x := by
  simp [pd, fderiv_fun_add (hf x) (hg x)]
lemma pd_sub (hf : Differentiable ℝ f) (hg : Differentiable ℝ g) :
    pd i (fun x => f x - g x) x = pd i f x - pd i g x := by
  simp [pd, fderiv_fun_sub (hf x) (hg x)]
lemma pd_mul (hf : Differentiable ℝ f) (hg : Differentiable ℝ g) :
    pd i (fun x => f x * g x) x = f x * pd i g x + g x * pd i f x := by
  simp [pd, fderiv_fun_mul (hf x) (hg x)]
lemma pd_const (c : ℝ) : pd i (fun _ => c) x = 0 := by simp [pd]
lemma pd_comp {ψ : Space → Space} (h : Differentiable ℝ ψ) (k : Fin 3) :
    pd i (fun x => ψ x k) x = fderiv ℝ ψ x (EuclideanSpace.single i 1) k := by
  have := ((EuclideanSpace.proj k : Space →L[ℝ] ℝ).hasFDerivAt.comp x (h x).hasFDerivAt).fderiv
  --> this : fderiv ℝ (⇑(EuclideanSpace.proj k) ∘ ψ) x = EuclideanSpace.proj k ∘SL fderiv ℝ ψ x
  exact congrArg (· (EuclideanSpace.single i 1)) this
lemma pd_coord (k : Fin 3) : pd i (fun x => x k) x = if k = i then 1 else 0 := by
  rw [pd_comp (ψ := fun x => x) differentiable_id]; simp
lemma pd_smooth (hf : ContDiff ℝ ∞ f) (i : Fin 3) : ContDiff ℝ ∞ (pd i f) :=
  (hf.fderiv_right (by simp)).clm_apply contDiff_const
lemma pd_comm (hf : ContDiff ℝ ∞ f) (i j : Fin 3) : pd i (pd j f) x = pd j (pd i f) x := by
  have h : DifferentiableAt ℝ (fderiv ℝ f) x :=
    ((hf.fderiv_right (m := ∞) (by simp)).differentiable (by simp)) x
  unfold pd
  --> ⊢ (fderiv ℝ (fun x => (fderiv ℝ f x) (EuclideanSpace.single j 1)) x) (EuclideanSpace.single i 1) = (fderiv ℝ (fun x => (fderiv ℝ f x) (EuclideanSpace.single i 1)) x) (EuclideanSpace.single j 1)
  rw [fderiv_clm_apply h (by fun_prop), fderiv_clm_apply h (by fun_prop)]
  --> ⊢ (fderiv ℝ f x ∘SL fderiv ℝ (fun x => EuclideanSpace.single j 1) x + (fderiv ℝ (fderiv ℝ f) x).flip (EuclideanSpace.single j 1)) (EuclideanSpace.single i 1) = (fderiv ℝ f x ∘SL fderiv ℝ (fun x => EuclideanSpace.single i 1) x + (fderiv ℝ (fderiv ℝ f) x).flip (EuclideanSpace.single i 1)) (EuclideanSpace.single j 1)
  simpa using (hf.contDiffAt (x := x)).isSymmSndFDerivAt (by simp; decide) _ _

/-- A smooth function of the radius that vanishes near the origin. -/
def Radial (a : ℝ → ℝ) : Prop := (∀ r, 0 < r → ContDiffAt ℝ ∞ a r) ∧ ∀ᶠ r in 𝓝 0, a r = 0

lemma Radial.zero {a : ℝ → ℝ} (h : Radial a) : (fun x : Space => a ‖x‖) =ᶠ[𝓝 0] fun _ => 0 :=
  tendsto_norm_zero.eventually h.2

lemma Radial.smooth {a : ℝ → ℝ} (h : Radial a) : ContDiff ℝ ∞ fun x : Space => a ‖x‖ := by
  refine contDiff_iff_contDiffAt.2 fun x => ?_
  --> x : Space  ⊢ ContDiffAt ℝ ∞ (fun x => a ‖x‖) x
  by_cases hx : x = 0
  --> hx : x = 0
  · subst hx; /-> ⊢ ContDiffAt ℝ ∞ (fun x => a ‖x‖) 0 -/ exact contDiffAt_const.congr_of_eventuallyEq h.zero
  --> hx : ¬x = 0
  · exact (h.1 _ (norm_pos_iff.2 hx)).comp x (contDiffAt_norm ℝ hx)

lemma Radial.pd_eq {a : ℝ → ℝ} (h : Radial a) :
    pd i (fun x : Space => a ‖x‖) x = deriv a ‖x‖ / ‖x‖ * x i := by
  by_cases hx : x = 0
  --> hx : x = 0
  · subst hx; /-> ⊢ pd i (fun x => a ‖x‖) 0 = deriv a ‖0‖ / ‖0‖ * WithLp.ofLp 0 i -/ simp [pd, h.zero.fderiv_eq]
  --> hx : ¬x = 0
  have hr := norm_pos_iff.2 hx
  --> hr : 0 < ‖x‖
  have h1 := (hasStrictFDerivAt_norm_sq x).hasFDerivAt.sqrt (by positivity)
  --> h1 : HasFDerivAt (fun y => √(‖y‖ ^ 2)) ((1 / (2 * √(‖x‖ ^ 2))) • 2 • (innerSL ℝ) x) x
  simp only [Real.sqrt_sq (norm_nonneg _)] at h1
  --> h1 : HasFDerivAt (fun y => ‖y‖) ((1 / (2 * ‖x‖)) • 2 • (innerSL ℝ) x) x
  have h2 : HasFDerivAt (fun x : Space => a ‖x‖) _ x :=
    ((h.1 _ hr).differentiableAt (by simp)).hasDerivAt.comp_hasFDerivAt x h1
  --> h2 : HasFDerivAt (fun x => a ‖x‖) (deriv a ‖x‖ • (1 / (2 * ‖x‖)) • 2 • (innerSL ℝ) x) x
  rw [pd, h2.fderiv]
  --> ⊢ (deriv a ‖x‖ • (1 / (2 * ‖x‖)) • 2 • (innerSL ℝ) x) (EuclideanSpace.single i 1) = deriv a ‖x‖ / ‖x‖ * x.ofLp i
  simp [EuclideanSpace.inner_single_right]; /-> ⊢ deriv a ‖x‖ * (‖x‖⁻¹ * 2⁻¹ * (2 * x.ofLp i)) = deriv a ‖x‖ / ‖x‖ * x.ofLp i -/ ring

lemma Radial.mul {a b : ℝ → ℝ} (h : Radial a) (hb : ∀ r, 0 < r → ContDiffAt ℝ ∞ b r) :
    Radial fun r => a r * b r :=
  ⟨fun r hr => (h.1 r hr).mul (hb r hr), h.2.mono fun r hr => by simp [hr]⟩

def Null (f : Space → ℝ) : Prop := Integrable f ∧ ∫ x, f x = 0

lemma Null.add (hf : Null f) (hg : Null g) : Null fun x => f x + g x :=
  ⟨hf.1.add hg.1, by rw [integral_add hf.1 hg.1, hf.2, hg.2, add_zero]⟩

lemma null_pd (hf : ContDiff ℝ ∞ f) (hs : HasCompactSupport f) (i : Fin 3) : Null (pd i f) := by
  have hi : Integrable (pd i f) :=
    (pd_smooth hf i).continuous.integrable_of_hasCompactSupport (hs.fderiv_apply ℝ _)
  refine ⟨hi, ?_⟩
  --> ⊢ ∫ (x : Space), pd i f x = 0
  have := integral_mul_fderiv_eq_neg_fderiv_mul_of_integrable (μ := volume)
    (f := fun _ : Space => (1 : ℝ)) (g := f) (v := EuclideanSpace.single i 1) (by simp)
    (by simp only [one_mul]; exact hi) (by simpa using hf.continuous.integrable_of_hasCompactSupport hs)
    (by intros; fun_prop) (fun x _ => hf.differentiable (by simp) x)
  --> this : ∫ (x : Space), 1 * (fderiv ℝ f x) (EuclideanSpace.single i 1) = -∫ (x : Space), (fderiv ℝ (fun x => 1) x) (EuclideanSpace.single i 1) * f x
  simpa [pd] using this

lemma null_div {a : ℝ → ℝ} (ha : Radial a) {ψ : Space → Space} (hψ : HasCompactSupport ψ)
    (G : Fin 3 → Space → ℝ) (hG : ∀ i, ContDiff ℝ ∞ (G i)) (hs : ∀ i x, ψ x = 0 → G i x = 0)
    (h1 : ∀ x : Space, ∑ i, x i * G i x = f x) (h2 : ∀ x, ∑ i, pd i (G i) x = g x) :
    Null fun x => deriv a ‖x‖ / ‖x‖ * f x + a ‖x‖ * g x := by
  have h := fun i => null_pd (ha.smooth.mul (hG i))
    (hψ.mono fun x hx h0 => hx (by simp [hs i x h0])) i
  --> h : ∀ (i : Fin 3), Null (pd i fun x => a ‖x‖ * G i x)
  convert ((h 0).add (h 1)).add (h 2) using 2 with x
  --> x : Space
  --> ⊢ … = pd 0 (fun x => a ‖x‖ * G 0 x) x + pd 1 (fun x => a ‖x‖ * G 1 x) x + pd 2 (fun x => a ‖x‖ * G 2 x) x
  simp only [pd_mul (ha.smooth.differentiable (by simp)) ((hG _).differentiable (by simp)),
    ha.pd_eq, ← h1, ← h2, Fin.sum_univ_three]
  --> ⊢ deriv a ‖x‖ / ‖x‖ * (x.ofLp 0 * G 0 x + x.ofLp 1 * G 1 x + x.ofLp 2 * G 2 x) + a ‖x‖ * (pd 0 (G 0) x + pd 1 (G 1) x + pd 2 (G 2) x) = a ‖x‖ * pd 0 (G 0) x + G 0 x * (deriv a ‖x‖ / ‖x‖ * x.ofLp 0) + (a ‖x‖ * pd 1 (G 1) x + G 1 x * (deriv a ‖x‖ / ‖x‖ * x.ofLp 1)) + (a ‖x‖ * pd 2 (G 2) x + G 2 x * (deriv a ‖x‖ / ‖x‖ * x.ofLp 2))
  ring

lemma null_four {a1 a2 a3 a4 : ℝ → ℝ} (h1 : Radial a1) (h2 : Radial a2) (h3 : Radial a3)
    (h4 : Radial a4) {ψ : Space → Space} (hψ : HasCompactSupport ψ) (p : Fin 3 → Space → ℝ)
    (hp : ∀ k, ContDiff ℝ ∞ (p k)) (hs : ∀ x, ψ x = 0 → ∀ k, p k x = 0) :
    Null fun x : Space =>
      (deriv a1 ‖x‖ / ‖x‖ * (dot x x * dot (p · x) (p · x)) + a1 ‖x‖ * div1 x (p · x) fun k j => pd j (p k) x) +
      (deriv a2 ‖x‖ / ‖x‖ * (dot x x * dot x (p · x) ^ 2) + a2 ‖x‖ * div2 x (p · x) fun k j => pd j (p k) x) +
      (deriv a3 ‖x‖ / ‖x‖ * 0 + a3 ‖x‖ * div3 x (p · x) fun k j => pd j (p k) x) +
      (deriv a4 ‖x‖ / ‖x‖ * 0 + a4 ‖x‖ * div4 x (p · x) fun k j => pd j (p k) x) := by
  obtain ⟨q, hq⟩ : ∃ q : Fin 3 → Fin 3 → Space → ℝ, ∀ k j, pd j (p k) = q k j := ⟨_, fun _ _ => rfl⟩
  have sq : ∀ k j, ContDiff ℝ ∞ (q k j) := fun k j => hq k j ▸ pd_smooth (hp k) j
  have dp : ∀ k, Differentiable ℝ (p k) := fun k => (hp k).differentiable (by simp)
  have dq : ∀ k j, Differentiable ℝ (q k j) := fun k j => (sq k j).differentiable (by simp)
  have sym : ∀ i j k x, pd i (q k j) x = pd j (q k i) x := fun i j k x => by
    --> i j k : Fin 3;  x : Space  ⊢ pd i (q k j) x = pd j (q k i) x
    rw [← hq, ← hq, pd_comm (hp k)]
  let w : Fin 3 → Space → ℝ := fun j x => x 0 * (p 1 x * q 2 j x - p 2 x * q 1 j x) +
    x 1 * (p 2 x * q 0 j x - p 0 x * q 2 j x) + x 2 * (p 0 x * q 1 j x - p 1 x * q 0 j x)
  refine (((null_div h1 hψ (fun i x => x i * dot (p · x) (p · x)) ?_ ?_ ?_ ?_).add
    (null_div h2 hψ (fun i x => x i * (dot x (p · x) * dot x (p · x))) ?_ ?_ ?_ ?_)).add
    (null_div h3 hψ (fun i x => dot x (p · x) * (dot x x * p i x - dot x (p · x) * x i)) ?_ ?_ ?_ ?_)).add
    (null_div h4 hψ (fun i x => w (i + 1) x * x (i + 2) - w (i + 2) x * x (i + 1)) ?_ ?_ ?_ ?_)
  --> ⊢ ∀ (i : Fin 3), ContDiff ℝ ∞ fun x => x.ofLp i * dot (fun x_1 => p x_1 x) fun x_1 => p x_1 x
  iterate 4
    · intro i; simp only [dot, w]; fun_prop
    · intro i x h; simp [dot, w, hs x h]
    · intro x; simp only [dot, w, Fin.sum_univ_three, Fin.reduceAdd]; ring
    · intro x
      simp only [div1, div2, div3, div4, tr, mulL, mulR, dot, w]
      simp (disch := fun_prop) only [pd_add, pd_sub, pd_mul, pd_coord, hq]
      simp only [Fin.sum_univ_three, Fin.reduceAdd, Fin.reduceEq, if_true, if_false, sym 1 0, sym 2 0, sym 2 1]
      ring

end Calculus

/-- The energy density over 41.47, less `E` times the probability density. -/
def density (s E : ℝ) (ψ : Space → Space) (x : Space) : ℝ :=
  (∑ k, ‖fderiv ℝ ψ x (EuclideanSpace.single k 1)‖ ^ 2) + (U s 1 ‖x‖ - E) * ‖ψ x‖ ^ 2 +
    (U s 0 ‖x‖ - U s 1 ‖x‖) * (inner ℝ x (ψ x) / ‖x‖) ^ 2

lemma norm_sq_dot (x : Space) : ‖x‖ ^ 2 = dot x x := by
  rw [EuclideanSpace.norm_sq_eq]; /-> ⊢ ∑ i, ‖x.ofLp i‖ ^ 2 = dot x.ofLp x.ofLp -/ simp [dot, Fin.sum_univ_three, sq]

lemma density_eq {ψ : Space → Space} (h : Differentiable ℝ ψ) (s E : ℝ) (x : Space) :
    density s E ψ x = norm2 (fun k j => pd j (fun x => ψ x k) x) + (U s 1 ‖x‖ - E) * dot (ψ x) (ψ x) +
      (U s 0 ‖x‖ - U s 1 ‖x‖) * (dot x (ψ x) / ‖x‖) ^ 2 := by
  have : inner ℝ x (ψ x) = dot x (ψ x) := by simp [dot, PiLp.inner_apply, Fin.sum_univ_three, mul_comm]
  simp only [density, this, norm_sq_dot, pd_comp h, norm2, dot, Fin.sum_univ_three]; ring

/-- Superpotentials `W0`, `W1` and a ratio `t` that satisfy the two Riccati inequalities at the energy `E`. -/
def Certificate (s E : ℝ) : Prop := ∃ W0 W1 t : ℝ → ℝ,
  (∀ r, 0 < r → ContDiffAt ℝ ∞ W0 r) ∧ (∀ r, 0 < r → ContDiffAt ℝ ∞ W1 r) ∧
  (∀ r, 0 < r → ContDiffAt ℝ ∞ t r) ∧ (∀ r, 0 < r → 0 < t r ∧ t r ≤ 2) ∧
  (∀ᶠ r in 𝓝[>] 0, W0 r ≤ 0 ∧ W1 r ≤ 0) ∧
  (∀ r, 0 < r → deriv W0 r + 2 * W0 r / r + W0 r ^ 2 ≤ U s 0 r - E + (4 - 4 / t r) / r ^ 2) ∧
  ∀ r, 0 < r → deriv W1 r + 2 * W1 r / r + W1 r ^ 2 ≤ U s 1 r - E + (2 - 2 * t r) / r ^ 2

section Integrals
variable {ψ : Space → Space} (hψ : ContDiff ℝ ∞ ψ) (hc : HasCompactSupport ψ)
include hψ hc

lemma integrable_sq : Integrable fun x => ‖ψ x‖ ^ 2 :=
  (hψ.continuous.norm.pow 2).integrable_of_hasCompactSupport (hc.mono fun x hx h => hx (by simp [h]))

lemma integrable_density {s : ℝ} (hs : 0 ≤ s) (E : ℝ) : Integrable (density s E ψ) := by
  have hU : ∀ c, Measurable fun x : Space => U s c ‖x‖ := fun c => by unfold U regulator; /-> c : ℕ  ⊢ Measurable fun x => -s / 41.47 * Real.exp (-pionMass * ‖x‖) * ((1 - Real.exp (-cutoff * ‖x‖ ^ 2)) / (pionMass * ‖x‖)) * (1 + tau c * (1 - Real.exp (-cutoff * ‖x‖ ^ 2)) * (1 + 3 / (pionMass * ‖x‖) + 3 / (pionMass * ‖x‖) ^ 2)) -/ fun_prop
  have hb := fun c (x : Space) => U_bounded hs c (norm_nonneg x)
  --> hb : ∀ (c : ℕ) (x : Space), |U s c ‖x‖| ≤ envelope s / pionMass
  have := hψ.continuous
  --> this : Continuous ψ
  refine ((integrable_finsetSum _ fun k _ => ?_).add ?_).add ?_
  --> k : Fin 3;  x✝ : k ∈ Finset.univ
  --> ⊢ Integrable (fun x => ‖(fderiv ℝ ψ x) (EuclideanSpace.single k 1)‖ ^ 2) volume
  · exact integrable_sq ((hψ.fderiv_right (by simp)).clm_apply contDiff_const) (hc.fderiv_apply ℝ _)
  --> ⊢ Integrable (fun x => (U s 1 ‖x‖ - E) * ‖ψ x‖ ^ 2) volume
  · exact (integrable_sq hψ hc).bdd_mul ((hU 1).sub_const E).aestronglyMeasurable
      (.of_forall fun x => (abs_sub _ _).trans (add_le_add (hb 1 x) le_rfl))
  --> ⊢ Integrable (fun x => (U s 0 ‖x‖ - U s 1 ‖x‖) * (inner ℝ x (ψ x) / ‖x‖) ^ 2) volume
  · refine Integrable.bdd_mul ?_ ((hU 0).sub (hU 1)).aestronglyMeasurable
      (.of_forall fun x => (abs_sub _ _).trans (add_le_add (hb 0 x) (hb 1 x)))
    --> ⊢ Integrable (fun x => (inner ℝ x (ψ x) / ‖x‖) ^ 2) volume
    refine (integrable_sq hψ hc).mono' (Measurable.aestronglyMeasurable (by fun_prop)) (.of_forall fun x => ?_)
    --> x : Space  ⊢ ‖(inner ℝ x (ψ x) / ‖x‖) ^ 2‖ ≤ ‖ψ x‖ ^ 2
    rw [norm_pow, norm_div, norm_norm]
    --> ⊢ (‖inner ℝ x (ψ x)‖ / ‖x‖) ^ 2 ≤ ‖ψ x‖ ^ 2
    gcongr
    --> ⊢ ‖inner ℝ x (ψ x)‖ / ‖x‖ ≤ ‖ψ x‖
    exact div_le_of_le_mul₀ (norm_nonneg _) (norm_nonneg _) (by rw [mul_comm]; /-> ⊢ ‖inner ℝ x (ψ x)‖ ≤ ‖x‖ * ‖ψ x‖ -/ exact norm_inner_le_norm _ _)

lemma claim_iff (E : ℝ) :
    41.47 * E * ∫ x, ‖ψ x‖ ^ 2 ≤ ∫ x, energyDensity ψ x ↔ 0 ≤ ∫ x, density strength E ψ x := by
  have : ∀ x, energyDensity ψ x = 41.47 * density strength E ψ x + 41.47 * E * ‖ψ x‖ ^ 2 := fun x => by
    --> x : Space  ⊢ energyDensity ψ x = 41.47 * density strength E ψ x + 41.47 * E * ‖ψ x‖ ^ 2
    simp only [energyDensity, density, tensor, central, U, tau, if_true, one_ne_zero, if_false]; ring
  simp only [this]
  --> ⊢ … ≤ ∫ (x : Space), 41.47 * density strength E ψ x + 41.47 * E * ‖ψ x‖ ^ 2 ↔ …
  rw [integral_add ((integrable_density hψ hc strength_nonneg E).const_mul _)
    ((integrable_sq hψ hc).const_mul _), integral_const_mul, integral_const_mul]
  --> ⊢ … ≤ (41.47 * ∫ (a : Space), density strength E ψ a) + 41.47 * E * ∫ (a : Space), ‖ψ a‖ ^ 2 ↔ …
  constructor <;> intro h <;> linarith

theorem nonneg_of_certificate {s E : ℝ} (hs : 0 ≤ s) (h : Certificate s E) : 0 ≤ ∫ x, density s E ψ x := by
  obtain ⟨W0, W1, t, s0, s1, st, ht, hneg, h0, h1⟩ := h
  --> W0 W1 t : ℝ → ℝ;  s0 : ∀ (r : ℝ), 0 < r → ContDiffAt ℝ ∞ W0 r
  --> s1 : ∀ (r : ℝ), 0 < r → ContDiffAt ℝ ∞ W1 r;  st : ∀ (r : ℝ), 0 < r → ContDiffAt ℝ ∞ t r
  --> ht : ∀ (r : ℝ), 0 < r → 0 < t r ∧ t r ≤ 2;  hneg : ∀ᶠ (r : ℝ) in 𝓝[>] 0, W0 r ≤ 0 ∧ W1 r ≤ 0
  --> h0 : ∀ (r : ℝ), 0 < r → deriv W0 r + 2 * W0 r / r + W0 r ^ 2 ≤ U s 0 r - E + (4 - 4 / t r) / r ^ 2
  --> h1 : ∀ (r : ℝ), 0 < r → deriv W1 r + 2 * W1 r / r + W1 r ^ 2 ≤ U s 1 r - E + (2 - 2 * t r) / r ^ 2
  have hi := integrable_density hψ hc hs E
  --> hi : Integrable (density s E ψ) volume
  have key : ∀ χ : ℝ → ℝ, Radial χ → Monotone χ → (∀ r, 0 ≤ χ r) → (∀ r, ‖χ r‖ ≤ 1) →
      (∀ r, 0 < r → deriv χ r = 0 ∨ W0 r ≤ 0 ∧ W1 r ≤ 0) → 0 ≤ ∫ x, χ ‖x‖ * density s E ψ x := by
    intro χ hχ hm hp hb hd
    --> χ : ℝ → ℝ;  hχ : Radial χ;  hm : Monotone χ;  hp : ∀ (r : ℝ), 0 ≤ χ r;  hb : ∀ (r : ℝ), ‖χ r‖ ≤ 1
    --> hd : ∀ (r : ℝ), 0 < r → deriv χ r = 0 ∨ W0 r ≤ 0 ∧ W1 r ≤ 0
    have hN := null_four (hχ.mul (b := fun r => W1 r / r) fun r hr => by
        --> r : ℝ;  hr : 0 < r  ⊢ ContDiffAt ℝ ∞ (fun r => W1 r / r) r
        have := s1 r hr; /-> this : ContDiffAt ℝ ∞ W1 r -/ fun_prop (disch := positivity))
      (hχ.mul (b := fun r => (W0 r - W1 r) / r ^ 3) fun r hr => by
        --> r : ℝ;  hr : 0 < r  ⊢ ContDiffAt ℝ ∞ (fun r => (W0 r - W1 r) / r ^ 3) r
        have := s0 r hr; have := s1 r hr; /-> this✝ : ContDiffAt ℝ ∞ W0 r;  this : ContDiffAt ℝ ∞ W1 r -/ fun_prop (disch := positivity))
      (hχ.mul (b := fun r => (t r - 1) * (3 - t r) / r ^ 4) fun r hr => by
        --> r : ℝ;  hr : 0 < r  ⊢ ContDiffAt ℝ ∞ (fun r => (t r - 1) * (3 - t r) / r ^ 4) r
        have := st r hr; /-> this : ContDiffAt ℝ ∞ t r -/ fun_prop (disch := positivity))
      (hχ.mul (b := fun r => (1 - t r) ^ 2 / r ^ 2) fun r hr => by
        --> r : ℝ;  hr : 0 < r  ⊢ ContDiffAt ℝ ∞ (fun r => (1 - t r) ^ 2 / r ^ 2) r
        have := st r hr; fun_prop (disch := positivity))
      hc (fun k x => ψ x k) (contDiff_euclidean.1 hψ) (fun x h k => by simp [h])
    refine hN.2.ge.trans (integral_mono_ae hN.1
      (hi.bdd_mul hχ.smooth.continuous.aestronglyMeasurable (.of_forall fun x => hb _)) ?_)
    filter_upwards [Measure.ae_ne volume 0] with x hx
    --> x : Space;  hx : x ≠ 0  ⊢ (long)
    have hr := norm_pos_iff.2 hx
    --> hr : 0 < ‖x‖  ⊢ (long)
    have hxx := norm_sq_dot x
    --> hxx : ‖x‖ ^ 2 = dot x.ofLp x.ofLp  ⊢ (long)
    rw [density_eq (hψ.differentiable (by simp))]
    simp only [← hxx]
    generalize ‖x‖ = r at *
    --> r : ℝ;  hr : 0 < r;  hxx : r ^ 2 = dot x.ofLp x.ofLp  ⊢ (long)
    obtain ⟨n, hn⟩ : ∃ n : Fin 3 → ℝ, x.ofLp = fun i => r * n i :=
      ⟨fun i => x i / r, by ext; /-> x✝ : Fin 3  ⊢ x.ofLp x✝ = r * (fun i => x.ofLp i / r) x✝ -/ field_simp⟩
    have d1 : ∀ b : Fin 3 → ℝ, dot (fun i => r * n i) b = r * dot n b := by
      intros; simp only [dot]; /-> ⊢ r * n 0 * b✝ 0 + r * n 1 * b✝ 1 + r * n 2 * b✝ 2 = r * (n 0 * b✝ 0 + n 1 * b✝ 1 + n 2 * b✝ 2) -/ ring
    have hnn : dot n n = 1 := by
      rw [hn] at hxx; simp only [dot] at hxx ⊢
      --> hxx : r ^ 2 = r * n 0 * (r * n 0) + r * n 1 * (r * n 1) + r * n 2 * (r * n 2)
      --> ⊢ n 0 * n 0 + n 1 * n 1 + n 2 * n 2 = 1
      apply mul_left_cancel₀ (pow_ne_zero 2 hr.ne'); /-> ⊢ r ^ 2 * (n 0 * n 0 + n 1 * n 1 + n 2 * n 2) = r ^ 2 * 1 -/ linarith
    have dχ := ((hχ.1 r hr).differentiableAt (by simp)).hasDerivAt
    --> dχ : HasDerivAt χ (deriv χ r) r  ⊢ (long)
    have dW0 := ((s0 r hr).differentiableAt (by simp)).hasDerivAt
    --> dW0 : HasDerivAt W0 (deriv W0 r) r  ⊢ (long)
    have dW1 := ((s1 r hr).differentiableAt (by simp)).hasDerivAt
    --> dW1 : HasDerivAt W1 (deriv W1 r) r  ⊢ (long)
    rw [(dχ.fun_mul (dW1.fun_div (hasDerivAt_id' r) hr.ne')).deriv,
      (dχ.fun_mul ((dW0.fun_sub dW1).fun_div (hasDerivAt_pow 3 r) (by positivity))).deriv, hn]
    generalize (fun k j => pd j (fun x => ψ x k) x) = M
    --> M : Fin 3 → Fin 3 → ℝ  ⊢ (long)
    generalize (ψ x).ofLp = p
    --> p : (i : Fin 3) → (fun x => ℝ) i  ⊢ (long)
    have hv : 0 ≤ dot p p - dot n p ^ 2 := by
      have : 0 ≤ ∑ i, across n (fun k => p k - 0 * p k) i ^ 2 := by positivity
      rw [across_sq p hnn] at this; /-> this : 0 ≤ dot p p - 2 * 0 * dot p p + 0 ^ 2 * dot p p - (dot n p - 0 * dot n p) ^ 2 -/ linarith
    have e1 := mul_nonneg (hp r) (squares_nonneg n p M r (W0 r) (W1 r) (ht r hr).1 (ht r hr).2)
    --> e1 : 0 ≤ χ r * squares n p M r (W0 r) (W1 r) (t r)  ⊢ (long)
    have e2 := mul_nonneg (hp r) (mul_nonneg (sub_nonneg.2 (h0 r hr)) (sq_nonneg (dot n p)))
    --> e2 : 0 ≤ χ r * ((U s 0 r - E + (4 - 4 / t r) / r ^ 2 - (deriv W0 r + 2 * W0 r / r + W0 r ^ 2)) * dot n p ^ 2)
    --> ⊢ (long)
    have e3 := mul_nonneg (hp r) (mul_nonneg (sub_nonneg.2 (h1 r hr)) hv)
    --> e3 : 0 ≤ χ r * ((U s 1 r - E + (2 - 2 * t r) / r ^ 2 - (deriv W1 r + 2 * W1 r / r + W1 r ^ 2)) * (dot p p - dot n p ^ 2))
    --> ⊢ (long)
    have e4 : 0 ≤ deriv χ r * (-W0 r * dot n p ^ 2 + -W1 r * (dot p p - dot n p ^ 2)) := by
      rcases hd r hr with h | h
      --> h : deriv χ r = 0
      · simp [h]
      --> h : W0 r ≤ 0 ∧ W1 r ≤ 0
      · exact mul_nonneg hm.deriv_nonneg (add_nonneg (mul_nonneg (by linarith) (sq_nonneg _))
          (mul_nonneg (by linarith) hv))
    rw [factorization p M hnn hr.ne' (ht r hr).1.ne' (W0 r) (W1 r), ← sub_nonneg]
    refine (add_nonneg (add_nonneg (add_nonneg e1 e2) e3) e4).trans_eq ?_
    simp only [d1]; norm_num; field_simp; ring
  obtain ⟨a, ha, hW⟩ := (nhdsGT_basis (0 : ℝ)).eventually_iff.1 hneg
  --> a : ℝ;  ha : 0 < a;  hW : ∀ ⦃x : ℝ⦄, x ∈ Ioo 0 a → W0 x ≤ 0 ∧ W1 x ≤ 0
  have hb : ∀ y, ‖Real.smoothTransition y‖ ≤ 1 := fun y => by
    --> y : ℝ  ⊢ ‖y.smoothTransition‖ ≤ 1
    rw [Real.norm_of_nonneg (Real.smoothTransition.nonneg y)]; /-> ⊢ y.smoothTransition ≤ 1 -/ exact Real.smoothTransition.le_one y
  have lim : Tendsto (fun k : ℝ => ∫ x, Real.smoothTransition (k * ‖x‖ - 1) * density s E ψ x) atTop
      (𝓝 (∫ x, density s E ψ x)) := by
    refine tendsto_integral_filter_of_dominated_convergence _ (.of_forall fun k =>
      (Continuous.aestronglyMeasurable (by fun_prop)).mul hi.1)
      (.of_forall fun k => .of_forall fun x => ?_) hi.norm ?_
    --> k : ℝ;  x : Space  ⊢ ‖(k * ‖x‖ - 1).smoothTransition * density s E ψ x‖ ≤ ‖density s E ψ x‖
    · rw [norm_mul]; /-> ⊢ ‖(k * ‖x‖ - 1).smoothTransition‖ * ‖density s E ψ x‖ ≤ ‖density s E ψ x‖ -/ exact mul_le_of_le_one_left (norm_nonneg _) (hb _)
    --> ⊢ ∀ᵐ (a : Space), Tendsto (fun n => (n * ‖a‖ - 1).smoothTransition * density s E ψ a) atTop (𝓝 (density s E ψ a))
    filter_upwards [Measure.ae_ne volume 0] with x hx
    --> x : Space;  hx : x ≠ 0
    --> ⊢ Tendsto (fun n => (n * ‖x‖ - 1).smoothTransition * density s E ψ x) atTop (𝓝 (density s E ψ x))
    refine tendsto_const_nhds.congr' ?_
    --> ⊢ (fun x_1 => density s E ψ x) =ᶠ[atTop] fun n => (n * ‖x‖ - 1).smoothTransition * density s E ψ x
    filter_upwards [eventually_ge_atTop (2 / ‖x‖)] with k hk
    --> k : ℝ;  hk : 2 / ‖x‖ ≤ k  ⊢ density s E ψ x = (k * ‖x‖ - 1).smoothTransition * density s E ψ x
    rw [div_le_iff₀ (norm_pos_iff.2 hx)] at hk
    --> hk : 2 ≤ k * ‖x‖
    rw [Real.smoothTransition.one_of_one_le (by linarith), one_mul]
  refine ge_of_tendsto lim ?_
  --> ⊢ ∀ᶠ (c : ℝ) in atTop, 0 ≤ ∫ (x : Space), (c * ‖x‖ - 1).smoothTransition * density s E ψ x
  filter_upwards [eventually_gt_atTop 0, eventually_gt_atTop (2 / a)] with k hk hka
  --> k : ℝ;  hk : 0 < k;  hka : 2 / a < k
  --> ⊢ 0 ≤ ∫ (x : Space), (k * ‖x‖ - 1).smoothTransition * density s E ψ x
  rw [div_lt_iff₀ ha] at hka
  --> hka : 2 < k * a
  have hk' : Continuous fun r : ℝ => k * r - 1 := by fun_prop
  refine key (fun r => Real.smoothTransition (k * r - 1)) ⟨fun r _ =>
    Real.smoothTransition.contDiffAt.comp r (by fun_prop), ?_⟩
    (fun x y h => Real.smoothTransition.monotone (by nlinarith))
    (fun _ => Real.smoothTransition.nonneg _) (fun _ => hb _) fun r hr => ?_
  --> ⊢ ∀ᶠ (r : ℝ) in 𝓝 0, (fun r => (k * r - 1).smoothTransition) r = 0
  · filter_upwards [(hk'.tendsto 0).eventually (gt_mem_nhds (by norm_num : k * 0 - 1 < 0))] with r h
    --> r : ℝ;  h : k * r - 1 < 0  ⊢ (k * r - 1).smoothTransition = 0
    exact Real.smoothTransition.zero_of_nonpos h.le
  --> r : ℝ;  hr : 0 < r  ⊢ deriv (fun r => (k * r - 1).smoothTransition) r = 0 ∨ W0 r ≤ 0 ∧ W1 r ≤ 0
  rcases lt_or_ge r a with h | h
  --> h : r < a
  · exact .inr (hW ⟨hr, h⟩)
  --> h : a ≤ r
  refine .inl ((EventuallyEq.deriv_eq ?_).trans (deriv_const r (1 : ℝ)))
  --> ⊢ (fun r => (k * r - 1).smoothTransition) =ᶠ[𝓝 r] fun x => 1
  filter_upwards [(hk'.tendsto r).eventually (lt_mem_nhds (by nlinarith : 1 < k * r - 1))] with r h
  --> hr : 0 < r✝;  h✝ : a ≤ r✝;  h : 1 < k * r - 1  ⊢ (k * r - 1).smoothTransition = 1
  exact Real.smoothTransition.one_of_one_le h.le

end Integrals

theorem Certificate.claim {s E b : ℝ} (h : Certificate s E) (hs : s = strength) (hb : b ≤ 41.47 * E) : Claim b :=
  fun _ hψ hc _ => (mul_le_mul_of_nonneg_right hb (by positivity)).trans
    ((claim_iff hψ hc E).2 (nonneg_of_certificate hψ hc strength_nonneg (hs ▸ h)))

end Deuteron
end

/-! ## 2. A bound must hold for the `J = 1` trial states. -/

noncomputable section
namespace Deuteron
open MeasureTheory Filter Topology Set
open scoped ContDiff

/-- The radial energy density of the amplitudes `P` along `r` and `Q` across it. -/
def radialDensity (s E : ℝ) (P Q : ℝ → ℝ) (r : ℝ) : ℝ :=
  deriv P r ^ 2 + 2 * deriv Q r ^ 2 + 4 * (P r - Q r) ^ 2 / r ^ 2 +
    (U s 0 r - E) * P r ^ 2 + 2 * (U s 1 r - E) * Q r ^ 2

lemma trial_algebra (x : Fin 3 → ℝ) (a b a' b' : ℝ) :
    (∑ e : Fin 3, norm2 fun k j => (a * 0 + (if k = e then 1 else 0) * (a' * x j)) +
      (b * (x e * (if k = j then 1 else 0) + x k * (if e = j then 1 else 0)) + x e * x k * (b' * x j))) =
      dot x x * ((a' + 2 * b + b' * dot x x) ^ 2 + 2 * a' ^ 2 + 4 * b ^ 2) ∧
    (∑ e : Fin 3, dot (fun k => a * (if k = e then 1 else 0) + b * (x e * x k))
      fun k => a * (if k = e then 1 else 0) + b * (x e * x k)) = (a + b * dot x x) ^ 2 + 2 * a ^ 2 ∧
    ∑ e : Fin 3, dot x (fun k => a * (if k = e then 1 else 0) + b * (x e * x k)) ^ 2 =
      dot x x * (a + b * dot x x) ^ 2 := by
  refine ⟨?_, ?_, ?_⟩ <;>
  · simp only [Fin.sum_univ_three, norm2, dot, Fin.reduceEq, if_true, if_false]; ring

theorem radial_of_claim {E b R : ℝ} (h : Claim b) (hb : 41.47 * E ≤ b) {P Q : ℝ → ℝ} (hP : Radial P)
    (hQ : Radial Q) (hR0 : 0 ≤ R) (hR : ∀ r, R < r → P r = 0 ∧ Q r = 0) :
    IntervalIntegrable (fun r => r ^ 2 * radialDensity strength E P Q r) volume 0 R ∧
    0 ≤ ∫ r in 0..R, r ^ 2 * radialDensity strength E P Q r := by
  obtain ⟨β, hβ, eβ⟩ : ∃ β, Radial β ∧ β = fun r => (P r - Q r) / r ^ 2 := by
    refine ⟨_, ⟨fun r hr => ?_, ?_⟩, rfl⟩
    --> r : ℝ;  hr : 0 < r  ⊢ ContDiffAt ℝ ∞ (fun r => (P r - Q r) / r ^ 2) r
    · have := hP.1 r hr; have := hQ.1 r hr; /-> this✝ : ContDiffAt ℝ ∞ P r;  this : ContDiffAt ℝ ∞ Q r -/ fun_prop (disch := positivity)
    --> ⊢ ∀ᶠ (r : ℝ) in 𝓝 0, (P r - Q r) / r ^ 2 = 0
    · filter_upwards [hP.2, hQ.2] with r a b; /-> h : Claim b✝;  hb : 41.47 * E ≤ b✝;  r : ℝ;  a : P r = 0;  b : Q r = 0 -/ simp [a, b]
  let ψ : Fin 3 → Space → Space := fun e x =>
    WithLp.toLp 2 fun k => Q ‖x‖ * (if k = e then 1 else 0) + β ‖x‖ * (x e * x k)
  have sm : ∀ e, ContDiff ℝ ∞ (ψ e) := fun e => contDiff_euclidean.2 fun k =>
    (hQ.smooth.mul contDiff_const).add (hβ.smooth.mul (by fun_prop))
  have cs : ∀ e, HasCompactSupport (ψ e) := fun e =>
    HasCompactSupport.intro (isCompact_closedBall 0 R) fun x hx => by
      --> e : Fin 3;  x : Space;  hx : x ∉ Metric.closedBall 0 R  ⊢ ψ e x = 0
      have := hR ‖x‖ (by simpa using hx)
      --> this : P ‖x‖ = 0 ∧ Q ‖x‖ = 0
      ext k; /-> k : Fin 3  ⊢ (ψ e x).ofLp k = WithLp.ofLp 0 k -/ simp [ψ, eβ, this.1, this.2]
  have hi := fun e => integrable_density (sm e) (cs e) strength_nonneg E
  --> hi : ∀ (e : Fin 3), Integrable (density strength E (ψ e)) volume
  have pos : 0 ≤ ∫ x, ∑ e, density strength E (ψ e) x := by
    rw [integral_finsetSum _ fun e _ => hi e]
    --> ⊢ 0 ≤ ∑ i, ∫ (a : Space), density strength E (ψ i) a
    refine Finset.sum_nonneg fun e _ => (claim_iff (sm e) (cs e) E).1 ?_
    --> e : Fin 3;  x✝ : e ∈ Finset.univ
    --> ⊢ 41.47 * E * ∫ (x : Space), ‖ψ e x‖ ^ 2 ≤ ∫ (x : Space), energyDensity (ψ e) x
    exact (mul_le_mul_of_nonneg_right hb (by positivity)).trans
      (h _ (sm e) (cs e) fun x => by simp [ψ])
  have eq : (fun x => ∑ e, density strength E (ψ e) x) =ᵐ[volume]
      fun x => radialDensity strength E P Q ‖x‖ := by
    filter_upwards [Measure.ae_ne volume 0] with x hx
    --> x : Space;  hx : x ≠ 0  ⊢ ∑ e, density strength E (ψ e) x = radialDensity strength E P Q ‖x‖
    have hr := norm_pos_iff.2 hx
    --> hr : 0 < ‖x‖
    have hpd : ∀ (f g : Space → ℝ) (c : ℝ) (e k j : Fin 3), Differentiable ℝ f → Differentiable ℝ g →
        pd j (fun x => f x * c + g x * (x e * x k)) x = (f x * 0 + c * pd j f x) +
          (g x * (x e * (if k = j then 1 else 0) + x k * (if e = j then 1 else 0)) + x e * x k * pd j g x) := by
      intro f g c e k j _ _
      --> f g : Space → ℝ;  c : ℝ;  e k j : Fin 3;  a✝¹ : Differentiable ℝ f;  a✝ : Differentiable ℝ g
      simp (disch := fun_prop) only [pd_add, pd_mul, pd_coord, pd_const]
    simp only [density_eq ((sm _).differentiable (by simp)), Finset.sum_add_distrib, div_pow,
      ← Finset.mul_sum, ← Finset.sum_div]
    --> ⊢ (∑ x_1, norm2 fun k j => pd j (fun x => (ψ x_1 x).ofLp k) x) + (U strength 1 ‖x‖ - E) * ∑ i, dot (ψ i x).ofLp (ψ i x).ofLp + (U strength 0 ‖x‖ - U strength 1 ‖x‖) * ((∑ i, dot x.ofLp (ψ i x).ofLp ^ 2) / ‖x‖ ^ 2) = radialDensity strength E P Q ‖x‖
    simp only [ψ, hpd _ _ _ _ _ _ (hQ.smooth.differentiable (by simp)) (hβ.smooth.differentiable (by simp)),
      hQ.pd_eq, hβ.pd_eq]
    obtain ⟨a1, a2, a3⟩ := trial_algebra x (Q ‖x‖) (β ‖x‖) (deriv Q ‖x‖ / ‖x‖) (deriv β ‖x‖ / ‖x‖)
    --> a1 : (∑ e, norm2 fun k j => Q ‖x‖ * 0 + (if k = e then 1 else 0) * (deriv Q ‖x‖ / ‖x‖ * x.ofLp j) + (β ‖x‖ * ((x.ofLp e * if k = j then 1 else 0) + x.ofLp k * if e = j then 1 else 0) + x.ofLp e * x.ofLp k * (deriv β ‖x‖ / ‖x‖ * x.ofLp j))) = dot x.ofLp x.ofLp * ((deriv Q ‖x‖ / ‖x‖ + 2 * β ‖x‖ + deriv β ‖x‖ / ‖x‖ * dot x.ofLp x.ofLp) ^ 2 + 2 * (deriv Q ‖x‖ / ‖x‖) ^ 2 + 4 * β ‖x‖ ^ 2)
    --> a2 : (∑ e, dot (fun k => (Q ‖x‖ * if k = e then 1 else 0) + β ‖x‖ * (x.ofLp e * x.ofLp k)) fun k => (Q ‖x‖ * if k = e then 1 else 0) + β ‖x‖ * (x.ofLp e * x.ofLp k)) = (Q ‖x‖ + β ‖x‖ * dot x.ofLp x.ofLp) ^ 2 + 2 * Q ‖x‖ ^ 2
    --> a3 : ∑ e, (dot x.ofLp fun k => (Q ‖x‖ * if k = e then 1 else 0) + β ‖x‖ * (x.ofLp e * x.ofLp k)) ^ 2 = dot x.ofLp x.ofLp * (Q ‖x‖ + β ‖x‖ * dot x.ofLp x.ofLp) ^ 2
    --> ⊢ (long)
    rw [a1, a2, a3, ← norm_sq_dot, eβ]
    generalize ‖x‖ = r at *
    --> r : ℝ;  hr : 0 < r
    --> a1 : (∑ e, norm2 fun k j => Q r * 0 + (if k = e then 1 else 0) * (deriv Q r / r * x.ofLp j) + (β r * … + x.ofLp e * x.ofLp k * (deriv β r / r * x.ofLp j))) = dot x.ofLp x.ofLp * ((deriv Q r / r + 2 * β r + deriv β r / r * dot x.ofLp x.ofLp) ^ 2 + 2 * (deriv Q r / r) ^ 2 + 4 * β r ^ 2)
    --> a2 : (∑ e, dot (fun k => (Q r * if k = e then 1 else 0) + β r * (x.ofLp e * x.ofLp k)) fun k => (Q r * if k = e then 1 else 0) + β r * (x.ofLp e * x.ofLp k)) = (Q r + β r * dot x.ofLp x.ofLp) ^ 2 + 2 * Q r ^ 2
    --> a3 : ∑ e, (dot x.ofLp fun k => (Q r * if k = e then 1 else 0) + β r * (x.ofLp e * x.ofLp k)) ^ 2 = dot x.ofLp x.ofLp * (Q r + β r * dot x.ofLp x.ofLp) ^ 2
    --> ⊢ (long)
    have dP := ((hP.1 r hr).differentiableAt (by simp)).hasDerivAt
    --> dP : HasDerivAt P (deriv P r) r  ⊢ (long)
    have dQ := ((hQ.1 r hr).differentiableAt (by simp)).hasDerivAt
    --> dQ : HasDerivAt Q (deriv Q r) r  ⊢ (long)
    rw [((dP.fun_sub dQ).fun_div (hasDerivAt_pow 2 r) (by positivity)).deriv, radialDensity]
    norm_num; field_simp; ring
  have int := (integrable_fun_norm_addHaar volume).1 ((integrable_finsetSum _ fun e _ => hi e).congr eq)
  --> int : IntegrableOn (fun y => y ^ (Module.finrank ℝ Space - 1) • radialDensity strength E P Q y) (Ioi 0) volume
  rw [integral_congr_ae eq, integral_fun_norm_addHaar] at pos
  --> pos : 0 ≤ Module.finrank ℝ Space • volume.real (Metric.ball 0 1) • ∫ (y : ℝ) in Ioi 0, y ^ (Module.finrank ℝ Space - 1) • radialDensity strength E P Q y
  simp only [finrank_euclideanSpace, Fintype.card_fin, smul_eq_mul, nsmul_eq_mul, Nat.add_one_sub_one] at pos int
  --> pos : 0 ≤ ↑3 * (volume.real (Metric.ball 0 1) * ∫ (y : ℝ) in Ioi 0, y ^ 2 * radialDensity strength E P Q y)
  --> int : IntegrableOn (fun y => y ^ 2 * radialDensity strength E P Q y) (Ioi 0) volume
  refine ⟨(intervalIntegrable_iff_integrableOn_Ioc_of_le hR0).2 (int.mono_set Ioc_subset_Ioi_self), ?_⟩
  --> ⊢ 0 ≤ ∫ (r : ℝ) in 0..R, r ^ 2 * radialDensity strength E P Q r
  have vol : 0 < volume.real (Metric.ball (0 : Space) 1) :=
    ENNReal.toReal_pos (Metric.measure_ball_pos _ _ one_pos).ne' measure_ball_lt_top.ne
  have pos := nonneg_of_mul_nonneg_right (nonneg_of_mul_nonneg_right pos (by norm_num)) vol
  --> pos : 0 ≤ ∫ (y : ℝ) in Ioi 0, y ^ 2 * radialDensity strength E P Q y
  rw [intervalIntegral.integral_of_le hR0]
  --> ⊢ 0 ≤ ∫ (x : ℝ) in Ioc 0 R, x ^ 2 * radialDensity strength E P Q x ∂volume
  rwa [setIntegral_eq_of_subset_of_forall_sdiff_eq_zero measurableSet_Ioi (Ioc_subset_Ioi_self : Ioc 0 R ⊆ _)] at pos
  --> ⊢ ∀ x ∈ Ioi 0 \ Ioc 0 R, x ^ 2 * radialDensity strength E P Q x = 0
  intro r hr
  --> r : ℝ;  hr : r ∈ Ioi 0 \ Ioc 0 R  ⊢ r ^ 2 * radialDensity strength E P Q r = 0
  have hr : R < r := by by_contra h; /-> h : ¬R < r  ⊢ False -/ exact hr.2 ⟨hr.1, not_lt.1 h⟩
  have e0 : P =ᶠ[𝓝 r] fun _ => 0 := (lt_mem_nhds hr).mono fun r h => (hR r h).1
  --> e0 : P =ᶠ[𝓝 r] fun x => 0
  have e1 : Q =ᶠ[𝓝 r] fun _ => 0 := (lt_mem_nhds hr).mono fun r h => (hR r h).2
  --> e1 : Q =ᶠ[𝓝 r] fun x => 0
  simp [radialDensity, e0.deriv_eq, e1.deriv_eq, hR r hr]

end Deuteron
end

/-! ## 3. Pieces that nearly match can be glued into one smooth function. -/

noncomputable section
namespace Deuteron
open MeasureTheory Filter Topology Set
open scoped ContDiff

abbrev Smooth (f : ℝ → ℝ) : Prop := ContDiff ℝ ∞ f

lemma smooth_deriv {f : ℝ → ℝ} (h : Smooth f) : Smooth (deriv f) := (contDiff_infty_iff_deriv.1 h).2

lemma smooth_has {f : ℝ → ℝ} (h : Smooth f) (r : ℝ) : HasDerivAt f (deriv f r) r :=
  ((contDiff_infty_iff_deriv.1 h).1 r).hasDerivAt

lemma primitive {w : ℝ → ℝ} (h : Smooth w) (a c : ℝ) : ∃ v, Smooth v ∧ deriv v = w ∧ v a = c := by
  have d := fun r => ((h.continuous.integral_hasStrictDerivAt a r).hasDerivAt).const_add c
  --> d : ∀ (r : ℝ), HasDerivAt (fun x => c + ∫ (x : ℝ) in a..x, w x) (w r) r
  have e := funext fun r => (d r).deriv
  --> e : (deriv fun x => c + ∫ (x : ℝ) in a..x, w x) = w
  exact ⟨_, contDiff_infty_iff_deriv.2 ⟨fun r => (d r).differentiableAt, by rw [show deriv _ = w from e]; /-> ⊢ ContDiff ℝ ∞ w -/ exact h⟩,
    e, by simp⟩

/-- Comparison of a function with a bound, by their derivatives. -/
lemma compare {f f' g g' : ℝ → ℝ} {a b : ℝ} (hab : a ≤ b) (hf : ∀ r, HasDerivAt f (f' r) r)
    (hg : ∀ r, HasDerivAt g (g' r) r) (h : ∀ r, a < r → r < b → f' r ≤ g' r) : f b - f a ≤ g b - g a := by
  rcases hab.eq_or_lt with rfl | hab
  --> hab : a ≤ a;  h : ∀ (r : ℝ), a < r → r < a → f' r ≤ g' r  ⊢ f a - f a ≤ g a - g a
  · simp
  --> hab : a < b
  have d := fun r => (hg r).fun_sub (hf r)
  --> d : ∀ (r : ℝ), HasDerivAt (fun i => g i - f i) (g' r - f' r) r
  obtain ⟨c, hc, e⟩ := exists_hasDerivAt_eq_slope _ _ hab (fun r _ => (d r).continuousAt.continuousWithinAt)
    fun r _ => d r
  --> c : ℝ;  hc : c ∈ Ioo a b;  e : g' c - f' c = (g b - f b - (g a - f a)) / (b - a)
  rw [eq_div_iff (by linarith)] at e
  --> e : (g' c - f' c) * (b - a) = g b - f b - (g a - f a)
  nlinarith [h c hc.1 hc.2]

lemma compare_abs {f f' g g' : ℝ → ℝ} {a b : ℝ} (hab : a ≤ b) (hf : ∀ r, HasDerivAt f (f' r) r)
    (hg : ∀ r, HasDerivAt g (g' r) r) (h : ∀ r, a < r → r < b → |f' r| ≤ g' r) : |f b - f a| ≤ g b - g a := by
  have h1 := compare hab hf hg fun r x y => (le_abs_self _).trans (h r x y)
  --> h1 : f b - f a ≤ g b - g a
  have h2 := compare hab (fun r => (hf r).fun_neg) hg fun r x y => (neg_le_abs _).trans (h r x y)
  --> h2 : -f b - -f a ≤ g b - g a
  rw [abs_le]; /-> ⊢ -(g b - g a) ≤ f b - f a ∧ f b - f a ≤ g b - g a -/ constructor <;> linarith

lemma has_exp (c l r : ℝ) : HasDerivAt (fun r => c * Real.exp (l * r)) (c * l * Real.exp (l * r)) r :=
  ((((hasDerivAt_id' r).const_mul l).exp).const_mul c).congr_deriv (by ring)

def Close (l e : ℝ) (u f : ℝ → ℝ) (r : ℝ) : Prop :=
  |u r - f r| ≤ e * Real.exp (l * r) ∧ |deriv u r - deriv f r| ≤ e * l * Real.exp (l * r) ∧
    |deriv (deriv u) r - deriv (deriv f) r| ≤ e * l * l * Real.exp (l * r)

lemma glue_once {u f w : ℝ → ℝ} (hu : Smooth u) (hf : Smooth f) (hw : Smooth w) {a c l : ℝ}
    (h0 : |u a - f a| ≤ c * Real.exp (l * a)) (h1 : ∀ r ≤ a, w r = deriv u r)
    (h2 : ∀ r, a ≤ r → |w r - deriv f r| ≤ c * l * Real.exp (l * r)) :
    ∃ v, Smooth v ∧ deriv v = w ∧ (∀ r ≤ a, v r = u r) ∧ ∀ r, a ≤ r → |v r - f r| ≤ c * Real.exp (l * r) := by
  obtain ⟨v, hv, rfl, e⟩ := primitive hw a (u a)
  --> v : ℝ → ℝ;  hv : Smooth v;  e : v a = u a;  hw : Smooth (deriv v)
  --> h1 : ∀ r ≤ a, deriv v r = deriv u r
  --> h2 : ∀ (r : ℝ), a ≤ r → |deriv v r - deriv f r| ≤ c * l * Real.exp (l * r)
  --> ⊢ ∃ v_1, Smooth v_1 ∧ deriv v_1 = deriv v ∧ (∀ r ≤ a, v_1 r = u r) ∧ ∀ (r : ℝ), a ≤ r → |v_1 r - f r| ≤ c * Real.exp (l * r)
  refine ⟨v, hv, rfl, fun r hr => ?_, fun r hr => ?_⟩
  --> r : ℝ;  hr : r ≤ a  ⊢ v r = u r
  · have := compare_abs hr (fun r => (smooth_has hv r).fun_sub (smooth_has hu r))
      (fun r => hasDerivAt_const r (0 : ℝ)) fun r _ h => by simp [h1 r h.le]
    --> this : |v a - u a - (v r - u r)| ≤ 0 - 0
    rw [abs_le] at this; /-> this : -(0 - 0) ≤ v a - u a - (v r - u r) ∧ v a - u a - (v r - u r) ≤ 0 - 0 -/ linarith [this.1, this.2]
  --> r : ℝ;  hr : a ≤ r  ⊢ |v r - f r| ≤ c * Real.exp (l * r)
  · have := compare_abs hr (fun r => (smooth_has hv r).fun_sub (smooth_has hf r)) (has_exp c l)
      fun r h _ => h2 r h.le
    --> this : |v r - f r - (v a - f a)| ≤ c * Real.exp (l * r) - c * Real.exp (l * a)
    rw [abs_le] at this h0 ⊢; /-> h0 : -(c * Real.exp (l * a)) ≤ u a - f a ∧ u a - f a ≤ c * Real.exp (l * a);  this : -(c * Real.exp (l * r) - c * Real.exp (l * a)) ≤ v r - f r - (v a - f a) ∧ v r - f r - (v a - f a) ≤ …  ⊢ -(c * Real.exp (l * r)) ≤ v r - f r ∧ v r - f r ≤ c * Real.exp (l * r) -/ constructor <;> linarith [this.1, this.2, h0.1, h0.2]

lemma Close.mono {l e e' r : ℝ} {u f : ℝ → ℝ} (h : Close l e u f r) (hl : 0 ≤ l) (he : e ≤ e') :
    Close l e' u f r :=
  ⟨h.1.trans (by gcongr), h.2.1.trans (by gcongr), h.2.2.trans (by gcongr)⟩

lemma Close.trans {l e e' r : ℝ} {u f g : ℝ → ℝ} (h : Close l e u f r) (h' : Close l e' f g r) :
    Close l (e + e') u g r :=
  ⟨(abs_sub_le _ _ _).trans ((add_le_add h.1 h'.1).trans_eq (by ring)),
    (abs_sub_le _ _ _).trans ((add_le_add h.2.1 h'.2.1).trans_eq (by ring)),
    (abs_sub_le _ _ _).trans ((add_le_add h.2.2 h'.2.2).trans_eq (by ring))⟩

lemma glue_step {u f : ℝ → ℝ} (hu : Smooth u) (hf : Smooth f) {a e e' l : ℝ} (hl : 0 < l) (h0 : 0 ≤ e')
    (he : e < e') (h : Close l e u f a) :
    ∃ v, Smooth v ∧ (∀ r ≤ a, Close l 0 v u r) ∧ ∀ r, a ≤ r → Close l e' v f r := by
  have u2 := smooth_deriv (smooth_deriv hu)
  --> u2 : Smooth (deriv (deriv u))
  have f2 := smooth_deriv (smooth_deriv hf)
  --> f2 : Smooth (deriv (deriv f))
  have ev : ∀ᶠ r in 𝓝 a, |deriv (deriv u) r - deriv (deriv f) r| < e' * l * l * Real.exp (l * r) :=
    (u2.sub f2).continuous.abs.continuousAt.eventually_lt (by fun_prop) (h.2.2.trans_lt (by gcongr))
  obtain ⟨η, hη, ev⟩ := Metric.eventually_nhds_iff.1 ev
  --> η : ℝ;  hη : η > 0
  --> ev : ∀ ⦃y : ℝ⦄, dist y a < η → |deriv (deriv u) y - deriv (deriv f) y| < e' * l * l * Real.exp (l * y)
  have h := h.mono hl.le he.le
  --> h : Close l e' u f a
  have z : ∀ r ≤ a, Real.smoothTransition ((r - a) / η) = 0 := fun r hr =>
    Real.smoothTransition.zero_of_nonpos (div_nonpos_of_nonpos_of_nonneg (by linarith) hη.le)
  obtain ⟨w, hw, w1, w2⟩ : ∃ w, Smooth w ∧ (∀ r ≤ a, w r = deriv (deriv u) r) ∧
      ∀ r, a ≤ r → |w r - deriv (deriv f) r| ≤ e' * l * l * Real.exp (l * r) := by
    refine ⟨fun r => deriv (deriv f) r + (1 - Real.smoothTransition ((r - a) / η)) *
      (deriv (deriv u) r - deriv (deriv f) r), f2.add ((contDiff_const.sub
        (Real.smoothTransition.contDiff.comp (by fun_prop))).mul (u2.sub f2)),
      fun r hr => by simp [z r hr], fun r hr => ?_⟩
    --> r : ℝ;  hr : a ≤ r
    --> ⊢ |(fun r => deriv (deriv f) r + (1 - ((r - a) / η).smoothTransition) * (deriv (deriv u) r - deriv (deriv f) r)) r - deriv (deriv f) r| ≤ e' * l * l * Real.exp (l * r)
    rw [add_sub_cancel_left, abs_mul]
    --> ⊢ |1 - ((r - a) / η).smoothTransition| * |deriv (deriv u) r - deriv (deriv f) r| ≤ e' * l * l * Real.exp (l * r)
    rcases lt_or_ge (r - a) η with h | h
    --> h : r - a < η
    · refine (mul_le_of_le_one_left (abs_nonneg _) ?_).trans (ev ?_).le
      --> ⊢ |1 - ((r - a) / η).smoothTransition| ≤ 1
      · rw [abs_le]; constructor <;> linarith [Real.smoothTransition.nonneg ((r - a) / η),
          Real.smoothTransition.le_one ((r - a) / η)]
      --> ⊢ dist r a < η
      · rwa [Real.dist_eq, abs_of_nonneg (by linarith)]
    --> h : η ≤ r - a
    · rw [Real.smoothTransition.one_of_one_le ((one_le_div hη).2 h), sub_self, abs_zero, zero_mul]; /-> ⊢ 0 ≤ e' * l * l * Real.exp (l * r) -/ positivity
  obtain ⟨v1, hv1, rfl, a1, b1⟩ := glue_once (smooth_deriv hu) (smooth_deriv hf) hw h.2.1 w1 w2
  --> v1 : ℝ → ℝ;  hv1 : Smooth v1;  hw : Smooth (deriv v1);  w1 : ∀ r ≤ a, deriv v1 r = deriv (deriv u) r
  --> w2 : ∀ (r : ℝ), a ≤ r → |deriv v1 r - deriv (deriv f) r| ≤ e' * l * l * Real.exp (l * r)
  --> a1 : ∀ r ≤ a, v1 r = deriv u r
  --> b1 : ∀ (r : ℝ), a ≤ r → |v1 r - deriv f r| ≤ e' * l * Real.exp (l * r)
  obtain ⟨v, hv, rfl, a0, b0⟩ := glue_once hu hf hv1 h.1 a1 b1
  --> v : ℝ → ℝ;  hv : Smooth v;  hv1 : Smooth (deriv v);  hw : Smooth (deriv (deriv v))
  --> w1 : ∀ r ≤ a, deriv (deriv v) r = deriv (deriv u) r
  --> w2 : ∀ (r : ℝ), a ≤ r → |deriv (deriv v) r - deriv (deriv f) r| ≤ e' * l * l * Real.exp (l * r)
  --> a1 : ∀ r ≤ a, deriv v r = deriv u r
  --> b1 : ∀ (r : ℝ), a ≤ r → |deriv v r - deriv f r| ≤ e' * l * Real.exp (l * r);  a0 : ∀ r ≤ a, v r = u r
  --> b0 : ∀ (r : ℝ), a ≤ r → |v r - f r| ≤ e' * Real.exp (l * r)
  exact ⟨v, hv, fun r hr => by simp [Close, a0 r hr, a1 r hr, w1 r hr], fun r hr => ⟨b0 r hr, b1 r hr, w2 r hr⟩⟩

theorem glue (f : ℕ → ℝ → ℝ) (x : ℕ → ℝ) {l δ : ℝ} (hl : 0 < l) (hδ : 0 < δ) (n : ℕ)
    (hf : ∀ s ≤ n, Smooth (f s)) (hx : ∀ s t, s ≤ t → t ≤ n → x s ≤ x t)
    (h : ∀ s < n, Close l δ (f s) (f (s + 1)) (x (s + 1))) :
    ∃ u, Smooth u ∧ ∀ s ≤ n, ∀ r, x s ≤ r → (s < n → r ≤ x (s + 1)) → Close l (2 * n * δ) u (f s) r := by
  induction n with
  --> hf : ∀ s ≤ 0, Smooth (f s);  hx : ∀ (s t : ℕ), s ≤ t → t ≤ 0 → x s ≤ x t
  --> h : ∀ s < 0, Close l δ (f s) (f (s + 1)) (x (s + 1))
  --> ⊢ ∃ u, Smooth u ∧ ∀ s ≤ 0, ∀ (r : ℝ), x s ≤ r → (s < 0 → r ≤ x (s + 1)) → Close l (2 * ↑0 * δ) u (f s) r
  | zero => exact ⟨f 0, hf 0 le_rfl, fun s hs r _ _ => by simp [Close, Nat.le_zero.1 hs]⟩
  | succ n ih =>
    --> ih : (∀ s ≤ n, Smooth (f s)) → (∀ (s t : ℕ), s ≤ t → t ≤ n → x s ≤ x t) → (∀ s < n, Close l δ (f s) (f (s + 1)) (x (s + 1))) → ∃ u, Smooth u ∧ ∀ s ≤ n, ∀ (r : ℝ), x s ≤ r → (s < n → r ≤ x (s + 1)) → Close l (2 * ↑n * δ) u (f s) r
    --> hf : ∀ s ≤ n + 1, Smooth (f s);  hx : ∀ (s t : ℕ), s ≤ t → t ≤ n + 1 → x s ≤ x t
    --> h : ∀ s < n + 1, Close l δ (f s) (f (s + 1)) (x (s + 1))
    --> ⊢ ∃ u, Smooth u ∧ ∀ s ≤ n + 1, ∀ (r : ℝ), x s ≤ r → (s < n + 1 → r ≤ x (s + 1)) → Close l (2 * ↑(n + 1) * δ) u (f s) r
    obtain ⟨u, hu, H⟩ := ih (fun s hs => hf s (by omega)) (fun s t a b => hx s t a (by omega))
      fun s hs => h s (by omega)
    --> u : ℝ → ℝ;  hu : Smooth u
    --> H : ∀ s ≤ n, ∀ (r : ℝ), x s ≤ r → (s < n → r ≤ x (s + 1)) → Close l (2 * ↑n * δ) u (f s) r
    obtain ⟨v, hv, H1, H2⟩ := glue_step (e' := 2 * (n + 1 : ℕ) * δ) hu (hf _ le_rfl) hl (by positivity)
      (by push_cast; linarith) ((H n le_rfl _ (hx _ _ n.le_succ le_rfl) (by simp)).trans (h n (by omega)))
    --> v : ℝ → ℝ;  hv : Smooth v;  H1 : ∀ r ≤ x n.succ, Close l 0 v u r
    --> H2 : ∀ (r : ℝ), x n.succ ≤ r → Close l (2 * ↑(n + 1) * δ) v (f (n + 1)) r
    refine ⟨v, hv, fun s hs r h1 h2 => ?_⟩
    --> s : ℕ;  hs : s ≤ n + 1;  r : ℝ;  h1 : x s ≤ r;  h2 : s < n + 1 → r ≤ x (s + 1)
    --> ⊢ Close l (2 * ↑(n + 1) * δ) v (f s) r
    rcases hs.eq_or_lt with rfl | hs
    --> hs : n + 1 ≤ n + 1;  h1 : x (n + 1) ≤ r;  h2 : n + 1 < n + 1 → r ≤ x (n + 1 + 1)
    --> ⊢ Close l (2 * ↑(n + 1) * δ) v (f (n + 1)) r
    · exact H2 r h1
    --> hs : s < n + 1
    exact ((H1 r ((h2 hs).trans (hx _ _ hs le_rfl))).trans (H s (by omega) r h1 fun _ => h2 hs)).mono hl.le
      (by push_cast; /-> ⊢ 0 + 2 * ↑n * δ ≤ 2 * (↑n + 1) * δ -/ linarith)

/-- A smooth step from 0 to 1 on `[0, 2]`, whose slope is at most 1. -/
lemma exists_step : ∃ χ, Smooth χ ∧ (∀ r, 0 ≤ χ r ∧ χ r ≤ 1 ∧ 0 ≤ deriv χ r ∧ deriv χ r ≤ 1) ∧
    (∀ r ≤ 0, χ r = 0 ∧ deriv χ r = 0) ∧ ∀ r, 2 ≤ r → χ r = 1 ∧ deriv χ r = 0 := by
  have hs : Smooth Real.smoothTransition := Real.smoothTransition.contDiff
  obtain ⟨F, hF, dF, -⟩ := primitive hs 0 0
  --> F : ℝ → ℝ;  hF : Smooth F;  dF : deriv F = Real.smoothTransition
  have d := smooth_has hF; rw [dF] at d
  --> d : ∀ (r : ℝ), HasDerivAt F r.smoothTransition r
  have d' : ∀ r, deriv (fun r => F r - F (r - 1)) r = Real.smoothTransition r - Real.smoothTransition (r - 1) :=
    fun r => ((d r).fun_sub ((d (r - 1)).comp_sub_const r 1)).deriv
  have mean : ∀ r, ∃ c ∈ Ioo (r - 1) r, F r - F (r - 1) = Real.smoothTransition c := fun r => by
    --> r : ℝ  ⊢ ∃ c ∈ Ioo (r - 1) r, F r - F (r - 1) = c.smoothTransition
    obtain ⟨c, hc, e⟩ := exists_hasDerivAt_eq_slope F _ (sub_one_lt r) hF.continuous.continuousOn fun r _ => d r
    --> c : ℝ;  hc : c ∈ Ioo (r - 1) r;  e : c.smoothTransition = (F r - F (r - 1)) / (r - (r - 1))
    exact ⟨c, hc, by simp [e]⟩
  refine ⟨fun r => F r - F (r - 1), hF.sub (hF.comp (by fun_prop)), fun r => ?_, fun r hr => ?_, fun r hr => ?_⟩ <;>
    obtain ⟨c, ⟨c1, c2⟩, e⟩ := mean r <;> simp only [d', e]
  --> r c : ℝ;  e : F r - F (r - 1) = c.smoothTransition;  c1 : r - 1 < c;  c2 : c < r
  --> ⊢ 0 ≤ c.smoothTransition ∧ c.smoothTransition ≤ 1 ∧ 0 ≤ r.smoothTransition - (r - 1).smoothTransition ∧ r.smoothTransition - (r - 1).smoothTransition ≤ 1
  · exact ⟨Real.smoothTransition.nonneg _, Real.smoothTransition.le_one _,
      sub_nonneg.2 (Real.smoothTransition.monotone (by linarith)),
      by linarith [Real.smoothTransition.le_one r, Real.smoothTransition.nonneg (r - 1)]⟩
  --> r : ℝ;  hr : r ≤ 0;  c : ℝ;  e : F r - F (r - 1) = c.smoothTransition;  c1 : r - 1 < c;  c2 : c < r
  --> ⊢ c.smoothTransition = 0 ∧ r.smoothTransition - (r - 1).smoothTransition = 0
  · rw [Real.smoothTransition.zero_of_nonpos (by linarith : c ≤ 0), Real.smoothTransition.zero_of_nonpos hr,
      Real.smoothTransition.zero_of_nonpos (by linarith)]; /-> ⊢ 0 = 0 ∧ 0 - 0 = 0 -/ simp
  --> r : ℝ;  hr : 2 ≤ r;  c : ℝ;  e : F r - F (r - 1) = c.smoothTransition;  c1 : r - 1 < c;  c2 : c < r
  --> ⊢ c.smoothTransition = 1 ∧ r.smoothTransition - (r - 1).smoothTransition = 0
  · rw [Real.smoothTransition.one_of_one_le (by linarith : 1 ≤ c), Real.smoothTransition.one_of_one_le (by linarith : 1 ≤ r),
      Real.smoothTransition.one_of_one_le (by linarith)]; /-> ⊢ 1 = 1 ∧ 1 - 1 = 0 -/ simp

end Deuteron
end

/-! ## 4. A positive solution with a residual `ε` fixes the energy to about `ε²`. -/

noncomputable section
namespace Deuteron
open MeasureTheory Filter Topology Set
open scoped ContDiff

def ang (c : ℕ) : ℝ := if c = 0 then 4 else 2

/-- The residual of radial equation `c`, for its own amplitude `P` and the other one `Q`. -/
def res (s E : ℝ) (c : ℕ) (P Q : ℝ → ℝ) (r : ℝ) : ℝ :=
  -deriv (deriv P) r - 2 / r * deriv P r + ang c * (P r - Q r) / r ^ 2 + (U s c r - E) * P r

@[fun_prop] lemma U_smooth (s : ℝ) (c : ℕ) {r : ℝ} (hr : 0 < r) : ContDiffAt ℝ ∞ (U s c) r := by
  have := mass_pos; unfold U regulator; /-> this : 0 < pionMass  ⊢ ContDiffAt ℝ ∞ (fun r => -s / 41.47 * Real.exp (-pionMass * r) * ((1 - Real.exp (-cutoff * r ^ 2)) / (pionMass * r)) * (1 + tau c * (1 - Real.exp (-cutoff * r ^ 2)) * (1 + 3 / (pionMass * r) + 3 / (pionMass * r) ^ 2))) r -/ fun_prop (disch := positivity)

lemma res_smooth (s E : ℝ) (c : ℕ) {P Q : ℝ → ℝ} (hP : Smooth P) (hQ : Smooth Q) {r : ℝ} (hr : 0 < r) :
    ContDiffAt ℝ ∞ (res s E c P Q) r :=
  ((((smooth_deriv (smooth_deriv hP)).contDiffAt.neg.sub ((contDiffAt_const.div contDiffAt_id hr.ne').mul
    (smooth_deriv hP).contDiffAt)).add ((contDiffAt_const.mul (hP.sub hQ).contDiffAt).div
    (contDiffAt_id.pow 2) (pow_ne_zero 2 hr.ne'))).add (((U_smooth s c hr).sub contDiffAt_const).mul hP.contDiffAt))

/-- The superpotentials `P'/P` and `Q'/Q + F/(rQ)²`, and the ratio `P/(Q + d)`. The shift `d` moves the
residual from one channel to the other, and the flux `F` moves it along the radius. -/
theorem certificate_of_flux (s E : ℝ) (P Q P' Q' P'' Q'' d F F' : ℝ → ℝ)
    (sm : ∀ r, 0 < r → ContDiffAt ℝ ∞ P r ∧ ContDiffAt ℝ ∞ Q r ∧ ContDiffAt ℝ ∞ P' r ∧
      ContDiffAt ℝ ∞ Q' r ∧ ContDiffAt ℝ ∞ d r ∧ ContDiffAt ℝ ∞ F r)
    (hd : ∀ r, 0 < r → HasDerivAt P (P' r) r ∧ HasDerivAt Q (Q' r) r ∧ HasDerivAt P' (P'' r) r ∧
      HasDerivAt Q' (Q'' r) r ∧ HasDerivAt F (F' r) r)
    (h : ∀ r, 0 < r → 0 < P r ∧ 0 < Q r ∧ P r ≤ 2 * (Q r + d r) ∧
      4 * d r / r ^ 2 ≤ -P'' r - 2 / r * P' r + 4 * (P r - Q r) / r ^ 2 + (U s 0 r - E) * P r ∧
      F' r / r ^ 2 + (F r / (r ^ 2 * Q r)) ^ 2 + 4 * d r ^ 2 / r ^ 2 - 2 * d r * P r / r ^ 2 ≤
        Q r * (-Q'' r - 2 / r * Q' r + 2 * (Q r - P r) / r ^ 2 + (U s 1 r - E) * Q r))
    (hneg : ∀ᶠ r in 𝓝[>] 0, P' r ≤ 0 ∧ Q' r + F r / (r ^ 2 * Q r) ≤ 0) :
    Certificate s E := by
  have pos : ∀ r, 0 < r → 0 < Q r + d r := fun r hr => by obtain ⟨a, _, b, _⟩ := h r hr; /-> r : ℝ;  hr : 0 < r;  a : 0 < P r;  left✝ : 0 < Q r;  b : P r ≤ 2 * (Q r + d r);  right✝ : 4 * d r / r ^ 2 ≤ -P'' r - 2 / r * P' r + 4 * (P r - Q r) / r ^ 2 + (U s 0 r - E) * P r ∧ F' r / r ^ 2 + (F r / (r ^ 2 * Q r)) ^ 2 + 4 * d r ^ 2 / r ^ 2 - 2 * d r * P r / r ^ 2 ≤ Q r * (-Q'' r - 2 / r * Q' r + 2 * (Q r - P r) / r ^ 2 + (U s 1 r - E) * Q r)  ⊢ 0 < Q r + d r -/ linarith
  refine ⟨fun r => P' r / P r, fun r => (Q' r + F r / (r ^ 2 * Q r)) / Q r, fun r => P r / (Q r + d r), ?_, ?_, ?_, ?_, (by
      --> ⊢ ∀ᶠ (r : ℝ) in 𝓝[>] 0, (fun r => P' r / P r) r ≤ 0 ∧ (fun r => (Q' r + F r / (r ^ 2 * Q r)) / Q r) r ≤ 0
      filter_upwards [hneg, self_mem_nhdsWithin] with r a hr
      --> r : ℝ;  a : P' r ≤ 0 ∧ Q' r + F r / (r ^ 2 * Q r) ≤ 0;  hr : r ∈ Ioi 0
      --> ⊢ P' r / P r ≤ 0 ∧ (Q' r + F r / (r ^ 2 * Q r)) / Q r ≤ 0
      exact ⟨div_nonpos_of_nonpos_of_nonneg a.1 (h r hr).1.le, div_nonpos_of_nonpos_of_nonneg a.2 (h r hr).2.1.le⟩), ?_, ?_⟩
  --> ⊢ ∀ (r : ℝ), 0 < r → ContDiffAt ℝ ∞ (fun r => P' r / P r) r
  all_goals
    intro r hr
    obtain ⟨_, _, _, _, _, _⟩ := sm r hr
    obtain ⟨d1, d2, d3, d4, d5⟩ := hd r hr
    obtain ⟨h1, h2, h3, h4, h5⟩ := h r hr
    have h6 := pos r hr
  --> r : ℝ;  hr : 0 < r;  left✝⁴ : ContDiffAt ℝ ∞ P r;  left✝³ : ContDiffAt ℝ ∞ Q r
  --> left✝² : ContDiffAt ℝ ∞ P' r;  left✝¹ : ContDiffAt ℝ ∞ Q' r;  left✝ : ContDiffAt ℝ ∞ d r
  --> right✝ : ContDiffAt ℝ ∞ F r;  d1 : HasDerivAt P (P' r) r;  d2 : HasDerivAt Q (Q' r) r
  --> d3 : HasDerivAt P' (P'' r) r;  d4 : HasDerivAt Q' (Q'' r) r;  d5 : HasDerivAt F (F' r) r
  --> h1 : 0 < P r;  h2 : 0 < Q r;  h3 : P r ≤ 2 * (Q r + d r)
  --> h4 : 4 * d r / r ^ 2 ≤ -P'' r - 2 / r * P' r + 4 * (P r - Q r) / r ^ 2 + (U s 0 r - E) * P r
  --> h5 : F' r / r ^ 2 + (F r / (r ^ 2 * Q r)) ^ 2 + 4 * d r ^ 2 / r ^ 2 - 2 * d r * P r / r ^ 2 ≤ Q r * (-Q'' r - 2 / r * Q' r + 2 * (Q r - P r) / r ^ 2 + (U s 1 r - E) * Q r)
  --> h6 : 0 < Q r + d r
  iterate 3 fun_prop (disch := positivity)
  --> r : ℝ;  hr : 0 < r;  left✝⁴ : ContDiffAt ℝ ∞ P r;  left✝³ : ContDiffAt ℝ ∞ Q r
  --> left✝² : ContDiffAt ℝ ∞ P' r;  left✝¹ : ContDiffAt ℝ ∞ Q' r;  left✝ : ContDiffAt ℝ ∞ d r
  --> right✝ : ContDiffAt ℝ ∞ F r;  d1 : HasDerivAt P (P' r) r;  d2 : HasDerivAt Q (Q' r) r
  --> d3 : HasDerivAt P' (P'' r) r;  d4 : HasDerivAt Q' (Q'' r) r;  d5 : HasDerivAt F (F' r) r
  --> h1 : 0 < P r;  h2 : 0 < Q r;  h3 : P r ≤ 2 * (Q r + d r)
  --> h4 : 4 * d r / r ^ 2 ≤ -P'' r - 2 / r * P' r + 4 * (P r - Q r) / r ^ 2 + (U s 0 r - E) * P r
  --> h5 : F' r / r ^ 2 + (F r / (r ^ 2 * Q r)) ^ 2 + 4 * d r ^ 2 / r ^ 2 - 2 * d r * P r / r ^ 2 ≤ Q r * (-Q'' r - 2 / r * Q' r + 2 * (Q r - P r) / r ^ 2 + (U s 1 r - E) * Q r)
  --> h6 : 0 < Q r + d r  ⊢ 0 < (fun r => P r / (Q r + d r)) r ∧ (fun r => P r / (Q r + d r)) r ≤ 2
  · exact ⟨by positivity, (div_le_iff₀ h6).2 h3⟩
  --> r : ℝ;  hr : 0 < r;  left✝⁴ : ContDiffAt ℝ ∞ P r;  left✝³ : ContDiffAt ℝ ∞ Q r
  --> left✝² : ContDiffAt ℝ ∞ P' r;  left✝¹ : ContDiffAt ℝ ∞ Q' r;  left✝ : ContDiffAt ℝ ∞ d r
  --> right✝ : ContDiffAt ℝ ∞ F r;  d1 : HasDerivAt P (P' r) r;  d2 : HasDerivAt Q (Q' r) r
  --> d3 : HasDerivAt P' (P'' r) r;  d4 : HasDerivAt Q' (Q'' r) r;  d5 : HasDerivAt F (F' r) r
  --> h1 : 0 < P r;  h2 : 0 < Q r;  h3 : P r ≤ 2 * (Q r + d r)
  --> h4 : 4 * d r / r ^ 2 ≤ -P'' r - 2 / r * P' r + 4 * (P r - Q r) / r ^ 2 + (U s 0 r - E) * P r
  --> h5 : F' r / r ^ 2 + (F r / (r ^ 2 * Q r)) ^ 2 + 4 * d r ^ 2 / r ^ 2 - 2 * d r * P r / r ^ 2 ≤ Q r * (-Q'' r - 2 / r * Q' r + 2 * (Q r - P r) / r ^ 2 + (U s 1 r - E) * Q r)
  --> h6 : 0 < Q r + d r
  --> ⊢ deriv (fun r => P' r / P r) r + 2 * (fun r => P' r / P r) r / r + (fun r => P' r / P r) r ^ 2 ≤ U s 0 r - E + (4 - 4 / (fun r => P r / (Q r + d r)) r) / r ^ 2
  · rw [(d3.fun_div d1 h1.ne').deriv, ← sub_nonneg]
    --> ⊢ 0 ≤ … - ((P'' r * P r - P' r * P' r) / P r ^ 2 + 2 * (fun r => P' r / P r) r / r + (fun r => P' r / P r) r ^ 2)
    refine (div_nonneg (sub_nonneg.2 h4) h1.le).trans_eq ?_
    --> ⊢ (-P'' r - 2 / r * P' r + 4 * (P r - Q r) / r ^ 2 + (U s 0 r - E) * P r - 4 * d r / r ^ 2) / P r = …
    field_simp; /-> ⊢ P r * (r * (-(P'' r * r) - 2 * P' r) + 4 * (P r - Q r) + r ^ 2 * P r * (U s 0 r - E) - 4 * d r) = P r * (r ^ 2 * P r * (U s 0 r - E) + 4 * (P r - (Q r + d r))) - r * (r * (P'' r * P r - P' r ^ 2) + 2 * P' r * P r + r * P' r ^ 2) -/ ring
  --> r : ℝ;  hr : 0 < r;  left✝⁴ : ContDiffAt ℝ ∞ P r;  left✝³ : ContDiffAt ℝ ∞ Q r
  --> left✝² : ContDiffAt ℝ ∞ P' r;  left✝¹ : ContDiffAt ℝ ∞ Q' r;  left✝ : ContDiffAt ℝ ∞ d r
  --> right✝ : ContDiffAt ℝ ∞ F r;  d1 : HasDerivAt P (P' r) r;  d2 : HasDerivAt Q (Q' r) r
  --> d3 : HasDerivAt P' (P'' r) r;  d4 : HasDerivAt Q' (Q'' r) r;  d5 : HasDerivAt F (F' r) r
  --> h1 : 0 < P r;  h2 : 0 < Q r;  h3 : P r ≤ 2 * (Q r + d r)
  --> h4 : 4 * d r / r ^ 2 ≤ -P'' r - 2 / r * P' r + 4 * (P r - Q r) / r ^ 2 + (U s 0 r - E) * P r
  --> h5 : F' r / r ^ 2 + (F r / (r ^ 2 * Q r)) ^ 2 + 4 * d r ^ 2 / r ^ 2 - 2 * d r * P r / r ^ 2 ≤ Q r * (-Q'' r - 2 / r * Q' r + 2 * (Q r - P r) / r ^ 2 + (U s 1 r - E) * Q r)
  --> h6 : 0 < Q r + d r
  --> ⊢ deriv (fun r => (Q' r + F r / (r ^ 2 * Q r)) / Q r) r + 2 * (fun r => (Q' r + F r / (r ^ 2 * Q r)) / Q r) r / r + (fun r => (Q' r + F r / (r ^ 2 * Q r)) / Q r) r ^ 2 ≤ U s 1 r - E + (2 - 2 * (fun r => P r / (Q r + d r)) r) / r ^ 2
  · rw [((d4.fun_add (d5.fun_div ((hasDerivAt_pow 2 r).fun_mul d2) (by positivity))).fun_div d2 h2.ne').deriv,
      ← sub_nonneg]
    --> ⊢ 0 ≤ … - (((Q'' r + (F' r * (r ^ 2 * Q r) - F r * (↑2 * r ^ (2 - 1) * Q r + r ^ 2 * Q' r)) / (r ^ 2 * Q r) ^ 2) * Q r - (Q' r + F r / (r ^ 2 * Q r)) * Q' r) / Q r ^ 2 + 2 * (fun r => (Q' r + F r / (r ^ 2 * Q r)) / Q r) r / r + (fun r => (Q' r + F r / (r ^ 2 * Q r)) / Q r) r ^ 2)
    have : 0 ≤ 2 * d r ^ 2 * (2 * (Q r + d r) - P r) / (r ^ 2 * (Q r + d r)) := by
      have := sub_nonneg.2 h3; /-> this : 0 ≤ 2 * (Q r + d r) - P r -/ positivity
    refine (div_nonneg (add_nonneg (sub_nonneg.2 h5) this) (sq_nonneg (Q r))).trans_eq ?_
    --> ⊢ (Q r * (-Q'' r - 2 / r * Q' r + 2 * (Q r - P r) / r ^ 2 + (U s 1 r - E) * Q r) - (F' r / r ^ 2 + (F r / (r ^ 2 * Q r)) ^ 2 + 4 * d r ^ 2 / r ^ 2 - 2 * d r * P r / r ^ 2) + 2 * d r ^ 2 * (2 * (Q r + d r) - P r) / (r ^ 2 * (Q r + d r))) / Q r ^ 2 = …
    norm_num; field_simp; ring

/-- A growing positive function, a little of which absorbs the errors of second order. -/
def zeta (k r : ℝ) : ℝ := Real.exp (k * r - Real.log (r * (1 + r)) / 2)
def zlog (k r : ℝ) : ℝ := k - (1 + 2 * r) / (2 * (r * (1 + r)))
def hardy (k r : ℝ) : ℝ := (1 + 4 * r) / (4 * r ^ 2 * (1 + r) ^ 2) - k / (r * (1 + r))

lemma zeta_pos (k r : ℝ) : 0 < zeta k r := Real.exp_pos _

lemma zeta_eq (k : ℝ) {r : ℝ} (hr : 0 < r) : zeta k r = Real.exp (k * r) / √(r * (1 + r)) := by
  rw [zeta, Real.exp_sub, Real.exp_half, Real.exp_log (by positivity)]

lemma zeta_has (k : ℝ) {r : ℝ} (hr : 0 < r) : HasDerivAt (zeta k) (zeta k r * zlog k r) r := by
  have i := hasDerivAt_id' r
  --> i : HasDerivAt (fun x => x) 1 r
  refine ((i.const_mul k).fun_sub (((i.fun_mul (i.const_add 1)).log (by positivity)).div_const 2)).exp.congr_deriv ?_
  --> ⊢ Real.exp (k * r - Real.log (r * (1 + r)) / 2) * (k * 1 - (1 * (1 + r) + r * 1) / (r * (1 + r)) / 2) = zeta k r * zlog k r
  unfold zeta zlog; congr 1; field_simp; /-> ⊢ k * r * (1 + r) * 2 - (1 + r + r) = k * r * (1 + r) * 2 - (1 + r * 2) -/ ring

lemma zeta_has2 (k : ℝ) {r : ℝ} (hr : 0 < r) : HasDerivAt (fun r => zeta k r * zlog k r)
    (zeta k r * (k ^ 2 - hardy k r - 2 / r * zlog k r)) r := by
  have i := hasDerivAt_id' r
  --> i : HasDerivAt (fun x => x) 1 r
  refine ((zeta_has k hr).fun_mul ((((i.const_mul 2).const_add 1).fun_div
    ((i.fun_mul (i.const_add 1)).const_mul 2) (by positivity)).const_sub k)).congr_deriv ?_
  --> ⊢ zeta k r * zlog k r * (k - (1 + 2 * r) / (2 * (r * (1 + r)))) + zeta k r * -((2 * 1 * (2 * (r * (1 + r))) - (1 + 2 * r) * (2 * (1 * (1 + r) + r * 1))) / (2 * (r * (1 + r))) ^ 2) = zeta k r * …
  unfold zlog hardy; field_simp; /-> ⊢ zeta k r * ((k * 2 * r * (1 + r) - (1 + 2 * r)) ^ 2 + -(2 * (2 * r * (1 + r) - (1 + 2 * r) * (1 + r + r)))) * 4 = zeta k r * 2 ^ 2 * (k ^ 2 * r ^ 2 * (1 + r) ^ 2 * 4 - (1 + r * 4 - k * r * (1 + r) * 4) - (1 + r) * (k * 2 * r * (1 + r) - (1 + 2 * r)) * 4) -/ ring

lemma zeta_ge (k : ℝ) {r : ℝ} (hr : 0 < r) : Real.exp (k * r) / (1 + r) ≤ zeta k r := by
  rw [zeta_eq k hr]; gcongr; rw [Real.sqrt_le_left (by linarith)]; /-> ⊢ r * (1 + r) ≤ (1 + r) ^ 2 -/ nlinarith

lemma zeta_steep (k : ℝ) : Tendsto (fun r => r * (zeta k r * zlog k r)) (𝓝[>] 0) atBot := by
  have h1 : Tendsto (fun r : ℝ => √(r * (1 + r))) (𝓝[>] 0) (𝓝[>] 0) :=
    tendsto_nhdsWithin_iff.2 ⟨tendsto_nhdsWithin_of_tendsto_nhds (Continuous.tendsto' (by fun_prop) _ _ (by simp)),
      eventually_nhdsWithin_of_forall fun r (hr : 0 < r) => mem_Ioi.2 (by positivity)⟩
  have h2 : ContinuousAt (fun r => Real.exp (k * r) * (k * r - (1 + 2 * r) / (2 * (1 + r)))) 0 := by
    fun_prop (disch := norm_num)
  refine (h1.inv_tendsto_nhdsGT_zero.atTop_mul_neg (by norm_num) (tendsto_nhdsWithin_of_tendsto_nhds h2)).congr' ?_
  --> ⊢ (fun x => (fun r => √(r * (1 + r)))⁻¹ x * (Real.exp (k * x) * (k * x - (1 + 2 * x) / (2 * (1 + x))))) =ᶠ[𝓝[>] 0] fun r => r * (zeta k r * zlog k r)
  filter_upwards [self_mem_nhdsWithin] with r (hr : 0 < r)
  --> r : ℝ;  hr : 0 < r
  --> ⊢ (fun r => √(r * (1 + r)))⁻¹ r * (Real.exp (k * r) * (k * r - (1 + 2 * r) / (2 * (1 + r)))) = r * (zeta k r * zlog k r)
  rw [zeta_eq k hr, zlog, Pi.inv_apply]; /-> ⊢ (√(r * (1 + r)))⁻¹ * … = r * (Real.exp (k * r) / √(r * (1 + r)) * (k - (1 + 2 * r) / (2 * (r * (1 + r))))) -/ field_simp

/-- `K` dominates every moderate quantity, and `Δ` is the resulting distance of each bound from `E`. -/
structure Consts (s E κ σ ε K r1 R Re Δ : ℝ) : Prop where
  s0 : 0 ≤ s
  σ0 : 0 < σ
  σκ : 2 * σ ≤ κ
  ε0 : 0 < ε
  K0 : 100 ≤ K
  Kκ : 100 * κ ≤ K
  KU : 100 * (envelope s / pionMass) ≤ K
  Kσ : 1 ≤ K * σ
  Kκσ : 4 ≤ K * (κ * σ)
  KR : Re + 1 ≤ K
  Kexp : Real.exp (σ * (R + 2)) ≤ K
  near : |E + κ ^ 2| ≤ κ * σ / 2
  r12 : 2 ≤ r1
  r1R : r1 ≤ R
  RRe : R + 2 < Re
  far : tail s r1 + κ / (r1 * (1 + r1)) ≤ κ * σ / 2
  small : K ^ 3 * ε ≤ Real.exp (-κ * (R + 2))
  large : Real.exp (-κ * R) ≤ K ^ 4 * ε
  last : Real.exp (-κ * (Re - 2)) ≤ ε
  gap : K ^ 20 * ε ^ 2 * Real.exp (κ * r1) ^ 2 ≤ Δ

structure Approx (s E κ ε K R Re : ℝ) (P Q : ℝ → ℝ) : Prop where
  sP : Smooth P
  sQ : Smooth Q
  res0 : ∀ r, 0 < r → |res s E 0 P Q r| ≤ ε * (1 + 1 / r ^ 2)
  res1 : ∀ r, 0 < r → |res s E 1 Q P r| ≤ ε * (1 + 1 / r ^ 2)
  size : ∀ r, 0 < r → |P r| ≤ Real.exp (-κ * r) + ε ∧ |Q r| ≤ Real.exp (-κ * r) + ε
  cone : ∀ r, 0 < r → -ε ≤ P r ∧ P r ≤ 2 * Q r + 3 * ε
  pos : ∀ r, 0 < r → r < Re → 2 * (Real.exp (-κ * r) / K) - ε ≤ P r ∧
    P r + 2 * (Real.exp (-κ * r) / K) ≤ 2 * Q r + 3 * ε

/-- `J` is the integral of the amplitudes times their residuals. -/
structure Flux (s E : ℝ) (P Q J j : ℝ → ℝ) : Prop where
  zero : J 0 = 0
  has : ∀ r, HasDerivAt J (j r) r
  cont : Continuous j
  eq : ∀ r, 0 < r → j r = r ^ 2 * (P r * res s E 0 P Q r + 2 * (Q r * res s E 1 Q P r))

lemma U_cont {s : ℝ} (hs : 0 ≤ s) (c : ℕ) : Continuous fun r => U s c |r| := by
  refine continuous_iff_continuousAt.2 fun r => ?_
  --> r : ℝ  ⊢ ContinuousAt (fun r => U s c |r|) r
  by_cases hr : r = 0
  --> hr : r = 0
  · subst hr
    --> ⊢ ContinuousAt (fun r => U s c |r|) 0
    rw [ContinuousAt, show U s c |0| = 0 by simp [U]]
    --> ⊢ Tendsto (fun r => U s c |r|) (𝓝 0) (𝓝 0)
    exact squeeze_zero_norm (fun r => U_le hs c (abs_nonneg r)) (Continuous.tendsto' (by fun_prop) _ _ (by simp))
  --> hr : ¬r = 0
  · exact (U_smooth s c (abs_pos.2 hr)).continuousAt.comp continuous_abs.continuousAt

lemma exists_flux {s : ℝ} (hs : 0 ≤ s) (E : ℝ) {P Q : ℝ → ℝ} (hP : Smooth P) (hQ : Smooth Q) :
    ∃ J j, Flux s E P Q J j := by
  have key : ∀ c P Q, Smooth P → Smooth Q → ∃ g : ℝ → ℝ, Continuous g ∧ ∀ r, 0 < r → g r = r ^ 2 * res s E c P Q r := by
    intro c P Q hP hQ
    --> hP✝ : Smooth P✝;  hQ✝ : Smooth Q✝;  c : ℕ
    refine ⟨fun r => (U s c |r| - E) * (r ^ 2 * P r) - deriv (deriv P) r * r ^ 2 - deriv P r * (2 * r) + ang c * (P r - Q r), ?_, fun r hr => ?_⟩
    --> ⊢ Continuous fun r => (U s c |r| - E) * (r ^ 2 * P r) - deriv (deriv P) r * r ^ 2 - deriv P r * (2 * r) + ang c * (P r - Q r)
    · have := hP.continuous; have := hQ.continuous
      --> this✝ : Continuous P;  this : Continuous Q
      exact (((((U_cont hs c).sub continuous_const).mul (by fun_prop)).sub ((smooth_deriv (smooth_deriv hP)).continuous.mul
        (by fun_prop))).sub ((smooth_deriv hP).continuous.mul (by fun_prop))).add (by fun_prop)
    --> r : ℝ;  hr : 0 < r
    --> ⊢ (fun r => (U s c |r| - E) * (r ^ 2 * P r) - deriv (deriv P) r * r ^ 2 - deriv P r * (2 * r) + ang c * (P r - Q r)) r = r ^ 2 * res s E c P Q r
    · simp only [res, abs_of_pos hr]; field_simp; /-> ⊢ r * (r * ((U s c r - E) * P r - deriv (deriv P) r) - deriv P r * 2) + ang c * (P r - Q r) = r * (-(r * deriv (deriv P) r) - deriv P r * 2) + ang c * (P r - Q r) + (U s c r - E) * r ^ 2 * P r -/ ring
  obtain ⟨g0, c0, e0⟩ := key 0 P Q hP hQ
  --> g0 : ℝ → ℝ;  c0 : Continuous g0;  e0 : ∀ (r : ℝ), 0 < r → g0 r = r ^ 2 * res s E 0 P Q r
  obtain ⟨g1, c1, e1⟩ := key 1 Q P hQ hP
  --> g1 : ℝ → ℝ;  c1 : Continuous g1;  e1 : ∀ (r : ℝ), 0 < r → g1 r = r ^ 2 * res s E 1 Q P r
  have c : Continuous fun r => P r * g0 r + 2 * (Q r * g1 r) := by
    have := hP.continuous; have := hQ.continuous; /-> this✝ : Continuous P;  this : Continuous Q -/ fun_prop
  exact ⟨_, _, by simp, fun r => (c.integral_hasStrictDerivAt 0 r).hasDerivAt, c, fun r hr => by rw [e0 r hr, e1 r hr]; /-> r : ℝ;  hr : 0 < r  ⊢ P r * (r ^ 2 * res s E 0 P Q r) + 2 * (Q r * (r ^ 2 * res s E 1 Q P r)) = r ^ 2 * (P r * res s E 0 P Q r + 2 * (Q r * res s E 1 Q P r)) -/ ring⟩

lemma abs_mul_le {a b A B : ℝ} (ha : |a| ≤ A) (hb : |b| ≤ B) : |a * b| ≤ A * B := by
  rw [abs_mul]; exact mul_le_mul ha hb (abs_nonneg _) ((abs_nonneg _).trans ha)
lemma abs_add_le' {a b A B : ℝ} (ha : |a| ≤ A) (hb : |b| ≤ B) : |a + b| ≤ A + B :=
  (abs_add_le _ _).trans (add_le_add ha hb)
lemma abs_sub_le' {a b A B : ℝ} (ha : |a| ≤ A) (hb : |b| ≤ B) : |a - b| ≤ A + B :=
  (abs_sub _ _).trans (add_le_add ha hb)
lemma abs_self_le {a : ℝ} (ha : 0 ≤ a := by positivity) : |a| ≤ a := (abs_of_nonneg ha).le
lemma abs_sq_le {a A : ℝ} (ha : |a| ≤ A) : |a ^ 2| ≤ A ^ 2 := by rw [sq, sq]; exact abs_mul_le ha ha

section Main
variable {s E κ σ ε K r1 R Re Δ : ℝ} {P Q J j : ℝ → ℝ} (C : Consts s E κ σ ε K r1 R Re Δ)
include C

lemma Consts.basic : 0 < K ∧ 0 < κ ∧ 0 < σ ∧ 0 < ε ∧ 0 < Δ ∧ 1 ≤ K := by
  have := C.K0; have := C.σ0; have := C.σκ; have := C.ε0
  --> this✝² : 100 ≤ K;  this✝¹ : 0 < σ;  this✝ : 2 * σ ≤ κ;  this : 0 < ε
  exact ⟨by linarith, by linarith, C.σ0, C.ε0, lt_of_lt_of_le (by positivity) C.gap, by linarith⟩

lemma Consts.pow (n : ℕ) : 100 * K ^ n ≤ K * K ^ n := by
  have := C.basic.1; gcongr; /-> this : 0 < K  ⊢ 100 ≤ K -/ exact C.K0

lemma Consts.decay {a b : ℝ} (h : a ≤ b) : Real.exp (-κ * b) ≤ Real.exp (-κ * a) :=
  Real.exp_le_exp.2 (by nlinarith [C.basic.2.1])

lemma Consts.sq_le {r : ℝ} (h0 : 0 < r) (h : r ≤ Re) : r ^ 2 + 1 ≤ K ^ 2 := by nlinarith [C.KR]

lemma Approx.inner (A : Approx s E κ ε K R Re P Q) {r : ℝ} (h0 : 0 < r) (h : r ≤ R + 2) :
    K ^ 2 * ε ≤ Real.exp (-κ * r) / K ∧ Real.exp (-κ * r) / K ≤ P r ∧ Real.exp (-κ * r) / K ≤ Q r ∧
      P r + Real.exp (-κ * r) / K ≤ 2 * Q r := by
  obtain ⟨hK, hκ, hσ, hε, hΔ, K1⟩ := C.basic
  --> hK : 0 < K;  hκ : 0 < κ;  hσ : 0 < σ;  hε : 0 < ε;  hΔ : 0 < Δ;  K1 : 1 ≤ K
  have h1 : K ^ 2 * ε ≤ Real.exp (-κ * r) / K := by rw [le_div_iff₀ hK]; /-> ⊢ K ^ 2 * ε * K ≤ Real.exp (-κ * r) -/ linarith [C.small, C.decay h]
  have h2 : 3 * ε ≤ K ^ 2 * ε := by gcongr; /-> ⊢ 3 ≤ K ^ 2 -/ nlinarith [C.K0]
  obtain ⟨a, b⟩ := A.pos r h0 (h.trans_lt C.RRe)
  --> a : 2 * (Real.exp (-κ * r) / K) - ε ≤ P r;  b : P r + 2 * (Real.exp (-κ * r) / K) ≤ 2 * Q r + 3 * ε
  refine ⟨h1, ?_, ?_, ?_⟩ <;> linarith

lemma Flux.le (A : Approx s E κ ε K R Re P Q) (F : Flux s E P Q J j) {r : ℝ} (h0 : 0 < r) (h : r ≤ Re) :
    |j r| ≤ 3 * K ^ 2 * ε * (Real.exp (-κ * r) + ε) := by
  have := C.ε0
  --> this : 0 < ε
  rw [F.eq r h0]
  --> ⊢ |r ^ 2 * (P r * res s E 0 P Q r + 2 * (Q r * res s E 1 Q P r))| ≤ 3 * K ^ 2 * ε * (Real.exp (-κ * r) + ε)
  refine (abs_mul_le abs_self_le (abs_add_le' (abs_mul_le (A.size r h0).1 (A.res0 r h0))
    (abs_mul_le abs_self_le (abs_mul_le (A.size r h0).2 (A.res1 r h0))))).trans ?_
  --> ⊢ r ^ 2 * ((Real.exp (-κ * r) + ε) * (ε * (1 + 1 / r ^ 2)) + 2 * ((Real.exp (-κ * r) + ε) * (ε * (1 + 1 / r ^ 2)))) ≤ …
  calc _ = 3 * (r ^ 2 + 1) * ε * (Real.exp (-κ * r) + ε) := by field_simp; /-> ⊢ 1 + 2 = 3 -/ ring
    _ ≤ _ := by gcongr; /-> ⊢ r ^ 2 + 1 ≤ K ^ 2 -/ exact C.sq_le h0 h

lemma Flux.total_le (A : Approx s E κ ε K R Re P Q) (F : Flux s E P Q J j) (hJ : |J Re| ≤ K ^ 5 * ε ^ 2)
    {r : ℝ} (h0 : 0 < r) (h : r ≤ R + 2) : |J r| ≤ 5 * K ^ 5 * ε * (Real.exp (-κ * r) / K) * r := by
  obtain ⟨hK, hκ, hσ, hε, hΔ, K1⟩ := C.basic
  --> hK : 0 < K;  hκ : 0 < κ;  hσ : 0 < σ;  hε : 0 < ε;  hΔ : 0 < Δ;  K1 : 1 ≤ K
  have hR := C.RRe; have := C.K0; have := C.KR
  --> hR : R + 2 < Re;  this✝ : 100 ≤ K;  this : Re + 1 ≤ K
  have h1 := (A.inner C h0 h).1
  --> h1 : K ^ 2 * ε ≤ Real.exp (-κ * r) / K
  obtain ⟨y, hy⟩ : ∃ y, Real.exp (-κ * r) = y * K := ⟨_, (div_mul_cancel₀ _ hK.ne').symm⟩
  rw [hy, mul_div_cancel_right₀ _ hK.ne'] at h1 ⊢
  --> h1 : K ^ 2 * ε ≤ y  ⊢ |J r| ≤ 5 * K ^ 5 * ε * y * r
  have y0 : 0 < y := lt_of_lt_of_le (by positivity) h1
  rcases le_total (K * r) 1 with hr | hr
  --> hr : K * r ≤ 1
  · have e1 : ε ≤ 1 := by
      have := C.small.trans (C.decay (h0.le.trans h)); rw [mul_zero, Real.exp_zero] at this
      --> this : K ^ 3 * ε ≤ 1
      exact (le_mul_of_one_le_left hε.le (one_le_pow₀ K1)).trans this
    have := compare_abs h0.le F.has (fun r => (hasDerivAt_id' r).const_mul (3 * K ^ 2 * ε * (1 + 1)))
      fun x a b => (F.le C A a (by linarith)).trans (by rw [mul_one]; gcongr; /-> x : ℝ;  a : 0 < x;  b : x < r  ⊢ Real.exp (-κ * x) ≤ 1 -/ simpa using C.decay a.le)
    --> this : |J r - J 0| ≤ 3 * K ^ 2 * ε * (1 + 1) * r - 3 * K ^ 2 * ε * (1 + 1) * 0
    rw [F.zero, sub_zero, mul_zero, sub_zero] at this
    --> this : |J r| ≤ 3 * K ^ 2 * ε * (1 + 1) * r
    have h2 : 1 / 2 ≤ y * K := by nlinarith [Real.add_one_le_exp (-κ * r), C.Kκ]
    calc _ ≤ _ := this
      _ = 5 * K ^ 2 * (12 / 5) * ε * (1 / 2) * r := by ring
      _ ≤ 5 * K ^ 2 * K ^ 2 * ε * (y * K) * r := by gcongr; /-> ⊢ 12 / 5 ≤ K ^ 2 -/ nlinarith
      _ = _ := by ring
  --> hr : 1 ≤ K * r
  · have := compare_abs (by linarith : r ≤ Re) F.has (fun r => (has_exp (-3 * K ^ 2 * ε / κ) (-κ) r).fun_add
      ((hasDerivAt_id' r).const_mul (3 * K ^ 2 * ε ^ 2)))
      fun x a b => (F.le C A (h0.trans a) b.le).trans_eq (by field_simp)
    --> this : |J Re - J r| ≤ -3 * K ^ 2 * ε / κ * Real.exp (-κ * Re) + 3 * K ^ 2 * ε ^ 2 * Re - (-3 * K ^ 2 * ε / κ * Real.exp (-κ * r) + 3 * K ^ 2 * ε ^ 2 * r)
    have h2 : 0 ≤ 3 * K ^ 2 * ε / κ * Real.exp (-κ * Re) + 3 * K ^ 2 * ε ^ 2 * r := by positivity
    have h3 : 1 / κ ≤ K := by rw [div_le_iff₀ hκ]; /-> ⊢ 1 ≤ K * κ -/ nlinarith [C.Kσ, C.σκ]
    calc |J r| = |J Re - (J Re - J r)| := by rw [sub_sub_cancel]
      _ ≤ _ := abs_sub_le' hJ this
      _ ≤ K ^ 3 * ε * (K ^ 2 * ε) + 3 * K ^ 2 * ε * (1 / κ) * (y * K) + 3 * Re * ε * (K ^ 2 * ε) := by
        rw [hy]; /-> ⊢ K ^ 5 * ε ^ 2 + (… - (-3 * K ^ 2 * ε / κ * (y * K) + 3 * K ^ 2 * ε ^ 2 * r)) ≤ … -/ linear_combination h2
      _ ≤ K ^ 4 * ε * y + 3 * K ^ 2 * ε * K * (y * K) + K ^ 3 * K * ε * y := by
        gcongr ?_ * ε * ?_ + _ * ?_ * _ + ?_ * ε * ?_ <;> linarith [C.pow 1, C.pow 2, C.pow 3]
      _ = 5 * K ^ 4 * ε * y * 1 := by ring
      _ ≤ 5 * K ^ 4 * ε * y * (K * r) := by gcongr
      _ = _ := by ring

lemma Consts.hardy_ge (c : ℕ) {r : ℝ} (hr : 0 < r) :
    (1 + 1 / r ^ 2) / K ≤ hardy (κ - σ) r - (κ - σ) ^ 2 + U s c r - E ∨
    1 / K ≤ r ∧ r ≤ r1 ∧ (1 + 1 / r ^ 2) / K - K ^ 2 ≤ hardy (κ - σ) r - (κ - σ) ^ 2 + U s c r - E := by
  obtain ⟨hK, hκ, hσ, hε, hΔ, K1⟩ := C.basic
  --> hK : 0 < K;  hκ : 0 < κ;  hσ : 0 < σ;  hε : 0 < ε;  hΔ : 0 < Δ;  K1 : 1 ≤ K
  have := C.K0; have := C.Kκ; have := C.KU; have := C.r12
  --> this✝² : 100 ≤ K;  this✝¹ : 100 * κ ≤ K;  this✝ : 100 * (envelope s / pionMass) ≤ K;  this : 2 ≤ r1
  have h1 : κ * σ ≤ -(κ - σ) ^ 2 - E := by nlinarith [(abs_le.1 C.near).2, C.σκ]
  have h2 := (abs_le.1 (U_bounded C.s0 c hr.le)).1
  --> h2 : -(envelope s / pionMass) ≤ U s c r
  have h3 : (κ - σ) / (r * (1 + r)) ≤ κ / (r * (1 + r)) := by gcongr; /-> ⊢ κ - σ ≤ κ -/ linarith
  have h4 : κ / (r * (1 + r)) ≤ K / 100 * (1 / r) := by rw [mul_one_div]; /-> ⊢ κ / (r * (1 + r)) ≤ K / 100 / r -/ gcongr <;> nlinarith
  have h5 : 0 ≤ (1 + 4 * r) / (4 * r ^ 2 * (1 + r) ^ 2) := by positivity
  have h6 : 1 / K ≤ κ * σ / 4 := by rw [div_le_iff₀ hK]; /-> ⊢ 1 ≤ κ * σ / 4 * K -/ linarith [C.Kκσ]
  have h7 : 1 / K ≤ 1 / 100 := by gcongr
  have h8 : (1 + 1 / r ^ 2) / K = 1 / K + 1 / K * (1 / r) ^ 2 := by field_simp
  have h9 : 0 < 1 / K := by positivity
  unfold hardy
  --> ⊢ (1 + 1 / r ^ 2) / K ≤ (1 + 4 * r) / (4 * r ^ 2 * (1 + r) ^ 2) - (κ - σ) / (r * (1 + r)) - (κ - σ) ^ 2 + U s c r - E ∨ 1 / K ≤ r ∧ r ≤ r1 ∧ (1 + 1 / r ^ 2) / K - K ^ 2 ≤ (1 + 4 * r) / (4 * r ^ 2 * (1 + r) ^ 2) - (κ - σ) / (r * (1 + r)) - (κ - σ) ^ 2 + U s c r - E
  rcases le_total r (1 / K) with h | h
  --> h : r ≤ 1 / K
  · have a : K ≤ 1 / r := (le_one_div hr hK).1 h
    have b : (1 / r) ^ 2 / 4 ≤ (1 + 4 * r) / (4 * r ^ 2 * (1 + r) ^ 2) := by field_simp; /-> ⊢ (1 + r) ^ 2 ≤ 1 + r * 4 -/ nlinarith
    have d : 1 / K * (1 / r) ^ 2 ≤ 1 / 100 * (1 / r) ^ 2 := by gcongr
    have e : K / 100 * (1 / r) ≤ 1 / r / 100 * (1 / r) := by gcongr
    have f : K * 1 ≤ 1 / r * (1 / r) := by gcongr; /-> ⊢ 1 ≤ 1 / r -/ linarith
    left; /-> ⊢ (1 + 1 / r ^ 2) / K ≤ (1 + 4 * r) / (4 * r ^ 2 * (1 + r) ^ 2) - (κ - σ) / (r * (1 + r)) - (κ - σ) ^ 2 + U s c r - E -/ linarith
  --> h : 1 / K ≤ r
  rcases le_total r r1 with h' | h'
  --> h' : r ≤ r1
  · have a : 1 / r ≤ K := (one_div_le hK hr).1 h
    have d : 1 / K * (1 / r) ^ 2 ≤ 1 / 100 * K ^ 2 := by gcongr
    have e : K / 100 * (1 / r) ≤ K / 100 * K := by gcongr
    have f : 100 * K ≤ K * K := by gcongr
    exact .inr ⟨h, h', by linarith⟩
  --> h' : r1 ≤ r
  have a := U_tail C.s0 c (by linarith) h'
  --> a : |U s c r| ≤ tail s r1
  have b : κ / (r * (1 + r)) ≤ κ / (r1 * (1 + r1)) := by gcongr
  have d : 1 / K * (1 / r) ^ 2 ≤ 1 / K * (1 / 1) ^ 2 := by gcongr; /-> ⊢ 1 ≤ r -/ linarith
  left; linarith [(abs_le.1 a).1, C.far]

lemma Consts.zeta_inner {r : ℝ} (hr : 0 < r) (h : r ≤ R + 2) :
    1 ≤ K ^ 3 * zeta (κ - σ) r * (Real.exp (-κ * r) / K) := by
  obtain ⟨hK, hκ, hσ, hε, hΔ, K1⟩ := C.basic
  --> hK : 0 < K;  hκ : 0 < κ;  hσ : 0 < σ;  hε : 0 < ε;  hΔ : 0 < Δ;  K1 : 1 ≤ K
  have e : Real.exp (σ * r) * Real.exp ((κ - σ) * r) * Real.exp (-κ * r) = 1 := by
    rw [← Real.exp_add, ← Real.exp_add, Real.exp_eq_one_iff]; /-> ⊢ σ * r + (κ - σ) * r + -κ * r = 0 -/ ring
  calc 1 = _ := e.symm
    _ = (1 + r) * Real.exp (σ * r) * (Real.exp ((κ - σ) * r) / (1 + r)) * Real.exp (-κ * r) := by field_simp
    _ ≤ K * K * zeta (κ - σ) r * Real.exp (-κ * r) := by
      gcongr; /-> ⊢ 1 + r ≤ K -/ exacts [by linarith [C.KR, C.RRe], le_trans (by gcongr) C.Kexp, zeta_ge _ hr]
    _ = _ := by field_simp

lemma Consts.zeta_outer {r : ℝ} (hr : 0 < r) (h : R ≤ r) : 1 ≤ K ^ 7 * ε * zeta (κ - σ) r := by
  obtain ⟨hK, hκ, hσ, hε, hΔ, K1⟩ := C.basic
  --> hK : 0 < K;  hκ : 0 < κ;  hσ : 0 < σ;  hε : 0 < ε;  hΔ : 0 < Δ;  K1 : 1 ≤ K
  have h1 : 1 + r ≤ K * Real.exp (σ * r) := by nlinarith [Real.add_one_le_exp (σ * r), C.Kσ]
  have h2 : Real.exp (σ * R) ≤ K := le_trans (by gcongr; linarith) C.Kexp
  calc 1 ≤ Real.exp (σ * R) * Real.exp (σ * R) * Real.exp (-κ * R) * Real.exp ((κ - σ) * r) / Real.exp (σ * r) := by
        simp only [← Real.exp_add, ← Real.exp_sub]; /-> ⊢ 1 ≤ Real.exp (σ * R + σ * R + -κ * R + (κ - σ) * r - σ * r) -/ exact Real.one_le_exp (by nlinarith [C.σκ])
    _ = K * Real.exp (σ * R) * Real.exp (σ * R) * Real.exp (-κ * R) * (Real.exp ((κ - σ) * r) / (K * Real.exp (σ * r))) := by
      field_simp
    _ ≤ K * K * K * (K ^ 4 * ε) * zeta (κ - σ) r := by
      gcongr; /-> ⊢ Real.exp (-κ * R) ≤ K ^ 4 * ε -/ exacts [C.large, le_trans (by gcongr) (zeta_ge _ hr)]
    _ = _ := by ring

/-- With the energy lowered by `Δ`, the added function is a strict supersolution. -/
lemma Consts.gain (c : ℕ) {r p : ℝ} (hr : 0 < r) (hp : 0 < p) (hp' : r ≤ R + 2 → Real.exp (-κ * r) / K ≤ p) :
    K ^ 16 * ε ^ 2 * zeta (κ - σ) r / K * (1 + 1 / r ^ 2) ≤
      K ^ 16 * ε ^ 2 * zeta (κ - σ) r * (hardy (κ - σ) r - (κ - σ) ^ 2 + U s c r - E) + Δ * p := by
  obtain ⟨hK, hκ, hσ, hε, hΔ, K1⟩ := C.basic
  --> hK : 0 < K;  hκ : 0 < κ;  hσ : 0 < σ;  hε : 0 < ε;  hΔ : 0 < Δ;  K1 : 1 ≤ K
  have z0 : 0 ≤ K ^ 16 * ε ^ 2 * zeta (κ - σ) r := by have := zeta_pos (κ - σ) r; /-> this : 0 < zeta (κ - σ) r -/ positivity
  rcases C.hardy_ge c hr with h | ⟨a, b, h⟩
  --> h : (1 + 1 / r ^ 2) / K ≤ hardy (κ - σ) r - (κ - σ) ^ 2 + U s c r - E
  · linear_combination mul_le_mul_of_nonneg_left h z0 + mul_pos hΔ hp
  --> a : 1 / K ≤ r;  b : r ≤ r1
  --> h : (1 + 1 / r ^ 2) / K - K ^ 2 ≤ hardy (κ - σ) r - (κ - σ) ^ 2 + U s c r - E
  have h1 : zeta (κ - σ) r ≤ Real.exp (κ * r1) / (1 / K) := by
    rw [zeta_eq _ hr]; gcongr; exacts [by linarith, a.trans (Real.le_sqrt_of_sq_le (by nlinarith))]
  have h2 : K ^ 16 * ε ^ 2 * zeta (κ - σ) r * K ^ 2 ≤ Δ * p :=
    calc _ ≤ K ^ 16 * ε ^ 2 * (Real.exp (κ * r1) / (1 / K)) * K ^ 2 := by gcongr
      _ = K ^ 20 * ε ^ 2 * Real.exp (κ * r1) ^ 2 * (Real.exp (-κ * r1) / K) := by
        rw [neg_mul, Real.exp_neg]; /-> ⊢ … = … * ((Real.exp (κ * r1))⁻¹ / K) -/ field_simp
      _ ≤ Δ * (Real.exp (-κ * r) / K) := by gcongr ?_ * (?_ / _); /-> ⊢ K ^ 20 * ε ^ 2 * Real.exp (κ * r1) ^ 2 ≤ Δ -/ exacts [C.gap, C.decay b]
      _ ≤ _ := by gcongr; /-> ⊢ Real.exp (-κ * r) / K ≤ p -/ exact hp' (by linarith [C.r1R])
  linear_combination mul_le_mul_of_nonneg_left h z0 + h2

omit C in
/-- What is left of the second Riccati inequality is of second order. -/
lemma second_order {ε K r χ χ' J p q z y a b G : ℝ} (hε : 0 < ε) (hK : 100 ≤ K) (hr : 0 < r) (hz : 0 < z)
    (χ0 : 0 ≤ χ) (χ1 : χ ≤ 1) (ha : |a| ≤ ε * (1 + 1 / r ^ 2)) (hb : |b| ≤ ε * (1 + 1 / r ^ 2))
    (hy : K ^ 2 * ε ≤ y) (hq : y ≤ q + z) (hJ : |J| ≤ 5 * K ^ 5 * ε * y * r) (hR : r ^ 2 + 1 ≤ K ^ 2)
    (hzy : K ^ 12 * ε ^ 2 ≤ z / K * y) (hG : z / K * (1 + 1 / r ^ 2) ≤ G)
    (h : χ = 1 ∧ χ' = 0 ∨ |χ'| ≤ 1 ∧ 1 ≤ r ∧ 100 * K ^ 5 * ε ≤ z / K) :
    (χ' * J + χ * (r ^ 2 * (p * a + 2 * (q * b)))) / 2 / r ^ 2 + (χ * J / 2 / (r ^ 2 * (q + z))) ^ 2 +
      4 * (χ * (r ^ 2 * a) / 4) ^ 2 / r ^ 2 - 2 * (χ * (r ^ 2 * a) / 4) * (p + z) / r ^ 2 ≤ (q + z) * (b + G) := by
  have K0 : 0 < K := by linarith
  have K1 : 1 ≤ K := by linarith
  have y0 : 0 < y := lt_of_lt_of_le (by positivity) hy
  have q0 : 0 < q + z := by linarith
  have hχ : |χ| ≤ 1 := by rwa [abs_of_nonneg χ0]
  have g1 : 1 ≤ 1 + 1 / r ^ 2 := le_add_of_nonneg_right (by positivity)
  have g2 : 1 / r ^ 2 ≤ 1 + 1 / r ^ 2 := by linarith
  have g3 : r ^ 2 * (1 + 1 / r ^ 2) ≤ K ^ 2 := by convert hR; /-> ⊢ r ^ 2 * (1 + 1 / r ^ 2) = r ^ 2 + 1 -/ field_simp
  generalize 1 + 1 / r ^ 2 = g at *
  --> g : ℝ;  ha : |a| ≤ ε * g;  hb : |b| ≤ ε * g;  hG : z / K * g ≤ G;  g1 : 1 ≤ g;  g2 : 1 / r ^ 2 ≤ g
  --> g3 : r ^ 2 * g ≤ K ^ 2
  obtain ⟨w, rfl⟩ : ∃ w, z = w * K := ⟨_, (div_mul_cancel₀ _ K0.ne').symm⟩
  --> ⊢ … + (χ * J / 2 / (r ^ 2 * (q + w * K))) ^ 2 + … - 2 * (χ * (r ^ 2 * a) / 4) * (p + w * K) / r ^ 2 ≤ (q + w * K) * (b + G)
  rw [mul_div_cancel_right₀ _ K0.ne'] at hzy hG h
  --> hzy : K ^ 12 * ε ^ 2 ≤ w * y;  h : χ = 1 ∧ χ' = 0 ∨ |χ'| ≤ 1 ∧ 1 ≤ r ∧ 100 * K ^ 5 * ε ≤ w
  --> hG : w * g ≤ G
  have w0 : 0 < w := pos_of_mul_pos_left hz K0.le
  have t0 : K ^ 12 * ε ^ 2 * g ≤ w * (q + w * K) * g := by gcongr ?_ * _; /-> ⊢ K ^ 12 * ε ^ 2 ≤ w * (q + w * K) -/ exact hzy.trans (by gcongr)
  have t1 : (χ * J / 2 / (r ^ 2 * (q + w * K))) ^ 2 ≤ K ^ 12 * ε ^ 2 * g / 4 :=
    calc _ = (|χ * J| / 2 / (r ^ 2 * (q + w * K))) ^ 2 := by simp only [div_pow, sq_abs]
      _ ≤ (1 * (5 * K ^ 5 * ε * y * r) / 2 / (r ^ 2 * y)) ^ 2 := by gcongr; /-> ⊢ |χ * J| ≤ 1 * (5 * K ^ 5 * ε * y * r) -/ exact abs_mul_le hχ hJ
      _ = 5 ^ 2 * K ^ 10 * ε ^ 2 * (1 / r ^ 2) / 4 := by field_simp; /-> ⊢ 4 = 2 ^ 2 -/ ring
      _ ≤ K ^ 2 * K ^ 10 * ε ^ 2 * g / 4 := by gcongr; /-> ⊢ 5 ≤ K -/ linarith
      _ = _ := by ring
  have t2 : r ^ 2 * (χ * a) ^ 2 ≤ K ^ 12 * ε ^ 2 * g :=
    calc _ ≤ r ^ 2 * (1 * (ε * g)) ^ 2 := le_of_abs_le (abs_mul_le abs_self_le (abs_sq_le (abs_mul_le hχ ha)))
      _ = r ^ 2 * g * ε ^ 2 * g := by ring
      _ ≤ _ := by gcongr; /-> ⊢ r ^ 2 * g ≤ K ^ 12 -/ exact g3.trans (pow_le_pow_right₀ K1 (by norm_num))
  have t3 := neg_le_of_abs_le (abs_mul_le (abs_self_le hz.le)
    (abs_mul_le hχ (abs_add_le' ha (abs_add_le' hb hb))))
  --> t3 : -(w * K * (1 * (ε * g + (ε * g + ε * g)))) ≤ w * K * (χ * (a + (b + b)))
  have t4 : w * (100 * (K * ε)) * g ≤ w * (q + w * K) * g := by gcongr; /-> ⊢ 100 * (K * ε) ≤ q + w * K -/ nlinarith [mul_pos K0 hε]
  have t5 : χ' * J / r ^ 2 / 2 - (q + w * K) * ((1 - χ) * b) ≤ w * (q + w * K) * g / 4 := by
    rcases h with ⟨rfl, rfl⟩ | ⟨a1, a2, a3⟩
    --> χ0 : 0 ≤ 1;  χ1 : 1 ≤ 1;  hχ : |1| ≤ 1
    --> t1 : (1 * J / 2 / (r ^ 2 * (q + w * K))) ^ 2 ≤ K ^ 12 * ε ^ 2 * g / 4
    --> t2 : r ^ 2 * (1 * a) ^ 2 ≤ K ^ 12 * ε ^ 2 * g
    --> t3 : -(w * K * (1 * (ε * g + (ε * g + ε * g)))) ≤ w * K * (1 * (a + (b + b)))
    --> ⊢ 0 * J / r ^ 2 / 2 - (q + w * K) * ((1 - 1) * b) ≤ w * (q + w * K) * g / 4
    · simp only [zero_mul, zero_div, sub_self, mul_zero]; /-> ⊢ 0 ≤ w * (q + w * K) * g / 4 -/ positivity
    --> a1 : |χ'| ≤ 1;  a2 : 1 ≤ r;  a3 : 100 * K ^ 5 * ε ≤ w
    have b1 : χ' * J / r ^ 2 ≤ w * (q + w * K) * g / 20 :=
      calc _ ≤ 1 * (5 * K ^ 5 * ε * y * r) / r ^ 2 := by gcongr ?_ / _; /-> ⊢ χ' * J ≤ 1 * (5 * K ^ 5 * ε * y * r) -/ exact le_of_abs_le (abs_mul_le a1 hJ)
        _ = 100 * K ^ 5 * ε * y * (1 / r) / 20 := by field_simp; /-> ⊢ 5 * 20 = 100 -/ ring
        _ ≤ _ := by gcongr; /-> ⊢ 1 / r ≤ g -/ exact ((div_le_one hr).2 a2).trans g1
    have b2 := neg_le_of_abs_le (abs_mul_le (abs_self_le q0.le)
      (abs_mul_le (abs_le.2 ⟨by linarith, by linarith⟩ : |1 - χ| ≤ 1) hb))
    --> b2 : -((q + w * K) * (1 * (ε * g))) ≤ (q + w * K) * ((1 - χ) * b)
    have b3 : 100 * 1 * ε * (q + w * K) * g ≤ w * (q + w * K) * g := by
      gcongr ?_ * _ * _; /-> ⊢ 100 * 1 * ε ≤ w -/ exact le_trans (by gcongr; exact one_le_pow₀ K1) a3
    have b4 : 0 ≤ w * (q + w * K) * g := by positivity
    linarith
  have t6 := mul_le_mul_of_nonneg_left hG q0.le
  --> t6 : (q + w * K) * (w * g) ≤ (q + w * K) * G
  have t7 : 0 ≤ w * (q + w * K) * g := by positivity
  calc _ = χ' * J / r ^ 2 / 2 + χ * q * b + (χ * J / 2 / (r ^ 2 * (q + w * K))) ^ 2 +
        r ^ 2 * (χ * a) ^ 2 / 4 - w * K * χ * a / 2 := by field_simp; /-> ⊢ (r ^ 2 * 2 * (χ' * J + χ * r ^ 2 * (p * a + 2 * q * b)) * (q + w * K) ^ 2 + J ^ 2 * χ ^ 2) * 4 + χ ^ 2 * r ^ 6 * a ^ 2 * 2 ^ 2 * (q + w * K) ^ 2 - χ * r ^ 4 * a * 2 ^ 3 * (q + w * K) ^ 2 * (p + w * K) = 4 * (r ^ 2 * 2 * (q + w * K) ^ 2 * (χ' * J + χ * r ^ 2 * 2 * q * b) + J ^ 2 * χ ^ 2) + χ ^ 2 * r ^ 6 * a ^ 2 * 2 ^ 2 * (q + w * K) ^ 2 - χ * r ^ 4 * a * 2 * w * K * (q + w * K) ^ 2 * 4 -/ ring
    _ ≤ _ := by linarith

theorem lower_bound (A : Approx s E κ ε K R Re P Q) (F : Flux s E P Q J j) (hJ : |J Re| ≤ K ^ 5 * ε ^ 2) :
    Certificate s (E - Δ) := by
  obtain ⟨hK, hκ, hσ, hε, hΔ, K1⟩ := C.basic
  --> hK : 0 < K;  hκ : 0 < κ;  hσ : 0 < σ;  hε : 0 < ε;  hΔ : 0 < Δ;  K1 : 1 ≤ K
  have K0 := C.K0; have R2 := C.r12.trans C.r1R
  --> K0 : 100 ≤ K;  R2 : 2 ≤ R
  obtain ⟨χ, sχ, bχ, χ0, χ1⟩ := exists_step
  --> χ : ℝ → ℝ;  sχ : Smooth χ;  bχ : ∀ (r : ℝ), 0 ≤ χ r ∧ χ r ≤ 1 ∧ 0 ≤ deriv χ r ∧ deriv χ r ≤ 1
  --> χ0 : ∀ r ≤ 0, χ r = 0 ∧ deriv χ r = 0;  χ1 : ∀ (r : ℝ), 2 ≤ r → χ r = 1 ∧ deriv χ r = 0
  have sJ : ContDiffOn ℝ ∞ J (Ioi 0) := (contDiffOn_infty_iff_deriv_of_isOpen isOpen_Ioi).2
    ⟨fun r _ => (F.has r).differentiableAt.differentiableWithinAt, ContDiffOn.congr (fun r hr =>
      ((contDiffAt_id.pow 2).mul ((A.sP.contDiffAt.mul (res_smooth s E 0 A.sP A.sQ hr)).add (contDiffAt_const.mul
        (A.sQ.contDiffAt.mul (res_smooth s E 1 A.sQ A.sP hr))))).contDiffWithinAt)
      fun r hr => (F.has r).deriv.trans (F.eq r hr)⟩
  have zpos : ∀ r, 0 < K ^ 16 * ε ^ 2 * zeta (κ - σ) r := fun r => by have := zeta_pos (κ - σ) r; /-> r : ℝ;  this : 0 < zeta (κ - σ) r  ⊢ 0 < K ^ 16 * ε ^ 2 * zeta (κ - σ) r -/ positivity
  refine certificate_of_flux s _ _ _ _ _ _ _ (fun r => χ (R + 2 - r) * (r ^ 2 * res s E 0 P Q r) / 4) _ _ (fun r hr => ?_)
    (fun r hr => ⟨(smooth_has A.sP r).fun_add ((zeta_has (κ - σ) hr).const_mul (K ^ 16 * ε ^ 2)),
      (smooth_has A.sQ r).fun_add ((zeta_has (κ - σ) hr).const_mul (K ^ 16 * ε ^ 2)),
      (smooth_has (smooth_deriv A.sP) r).fun_add ((zeta_has2 (κ - σ) hr).const_mul (K ^ 16 * ε ^ 2)),
      (smooth_has (smooth_deriv A.sQ) r).fun_add ((zeta_has2 (κ - σ) hr).const_mul (K ^ 16 * ε ^ 2)),
      (((smooth_has sχ _).comp_const_sub (R + 2) r).fun_mul (F.has r)).div_const 2⟩) (fun r hr => ?_) ?_
  --> r : ℝ;  hr : 0 < r  ⊢ (long)
  · have z0 : ContDiffAt ℝ ∞ (fun r => K ^ 16 * ε ^ 2 * zeta (κ - σ) r) r := by
      unfold zeta; /-> ⊢ ContDiffAt ℝ ∞ (fun r => K ^ 16 * ε ^ 2 * Real.exp ((κ - σ) * r - Real.log (r * (1 + r)) / 2)) r -/ fun_prop (disch := positivity)
    have z1 : ContDiffAt ℝ ∞ (fun r => K ^ 16 * ε ^ 2 * (zeta (κ - σ) r * zlog (κ - σ) r)) r := by
      unfold zeta zlog; /-> ⊢ ContDiffAt ℝ ∞ (fun r => K ^ 16 * ε ^ 2 * (Real.exp ((κ - σ) * r - Real.log (r * (1 + r)) / 2) * (κ - σ - (1 + 2 * r) / (2 * (r * (1 + r)))))) r -/ fun_prop (disch := positivity)
    have c : Smooth fun r => χ (R + 2 - r) := sχ.comp (by fun_prop)
    exact ⟨A.sP.contDiffAt.add z0, A.sQ.contDiffAt.add z0, (smooth_deriv A.sP).contDiffAt.add z1,
      (smooth_deriv A.sQ).contDiffAt.add z1,
      (c.contDiffAt.mul ((contDiffAt_id.pow 2).mul (res_smooth s E 0 A.sP A.sQ hr))).div_const 4,
      (c.contDiffAt.mul (sJ.contDiffAt (Ioi_mem_nhds hr))).div_const 2⟩
  --> r : ℝ;  hr : 0 < r  ⊢ (long)
  · have gain := fun c p => C.gain c (p := p) hr
    --> gain : ∀ (c : ℕ) (p : ℝ), 0 < p → (r ≤ R + 2 → Real.exp (-κ * r) / K ≤ p) → K ^ 16 * ε ^ 2 * zeta (κ - σ) r / K * (1 + 1 / r ^ 2) ≤ K ^ 16 * ε ^ 2 * zeta (κ - σ) r * (hardy (κ - σ) r - (κ - σ) ^ 2 + U s c r - E) + Δ * p
    --> ⊢ (long)
    have z0 := zpos r
    --> z0 : 0 < K ^ 16 * ε ^ 2 * zeta (κ - σ) r  ⊢ (long)
    have zin : r ≤ R + 2 → K ^ 12 * ε ^ 2 ≤ K ^ 16 * ε ^ 2 * zeta (κ - σ) r / K * (Real.exp (-κ * r) / K) :=
      fun h => (le_mul_of_one_le_right (by positivity) (C.zeta_inner hr h)).trans_eq (by field_simp)
    have zout : R ≤ r → 100 * K ^ 5 * ε ≤ K ^ 16 * ε ^ 2 * zeta (κ - σ) r / K := fun h =>
      calc _ ≤ K ^ 8 * ε := by gcongr; /-> ⊢ 100 * K ^ 5 ≤ K ^ 8 -/ exact (C.pow 5).trans (by rw [← pow_succ']; /-> ⊢ K ^ (5 + 1) ≤ K ^ 8 -/ exact pow_le_pow_right₀ K1 (by norm_num))
        _ ≤ _ := (le_mul_of_one_le_right (by positivity) (C.zeta_outer hr h)).trans_eq (by field_simp)
    have e : ∀ c P Q, -(deriv (deriv P) r + K ^ 16 * ε ^ 2 * (zeta (κ - σ) r * ((κ - σ) ^ 2 - hardy (κ - σ) r - 2 / r * zlog (κ - σ) r))) -
        2 / r * (deriv P r + K ^ 16 * ε ^ 2 * (zeta (κ - σ) r * zlog (κ - σ) r)) +
        ang c * (P r + K ^ 16 * ε ^ 2 * zeta (κ - σ) r - (Q r + K ^ 16 * ε ^ 2 * zeta (κ - σ) r)) / r ^ 2 +
        (U s c r - (E - Δ)) * (P r + K ^ 16 * ε ^ 2 * zeta (κ - σ) r) = res s E c P Q r +
        (K ^ 16 * ε ^ 2 * zeta (κ - σ) r * (hardy (κ - σ) r - (κ - σ) ^ 2 + U s c r - E) +
          Δ * (P r + K ^ 16 * ε ^ 2 * zeta (κ - σ) r)) := by intros; unfold res; /-> c✝ : ℕ  ⊢ (long) -/ ring
    have e0 := e 0 P Q; have e1 := e 1 Q P
    simp only [ang, if_true, one_ne_zero, if_false] at e0 e1
    rw [e0, e1]; clear e e0 e1
    generalize K ^ 16 * ε ^ 2 * zeta (κ - σ) r = z at *
    --> z : ℝ;  gain : ∀ (c : ℕ) (p : ℝ), 0 < p → … → z / K * (1 + 1 / r ^ 2) ≤ z * … + Δ * p;  z0 : 0 < z
    --> zin : r ≤ R + 2 → K ^ 12 * ε ^ 2 ≤ z / K * (Real.exp (-κ * r) / K)
    --> zout : R ≤ r → 100 * K ^ 5 * ε ≤ z / K  ⊢ (long)
    obtain ⟨c0, c1, c2, c3⟩ := bχ (R + 2 - r)
    --> c0 : 0 ≤ χ (R + 2 - r);  c1 : χ (R + 2 - r) ≤ 1;  c2 : 0 ≤ deriv χ (R + 2 - r)
    --> c3 : deriv χ (R + 2 - r) ≤ 1  ⊢ (long)
    have hχ : |χ (R + 2 - r)| ≤ 1 := by rwa [abs_of_nonneg c0]
    have out : R ≤ r → 100 * ε ≤ z ∧ ε * (1 + 1 / r ^ 2) ≤ z / K * (1 + 1 / r ^ 2) := fun h => by
      --> h : R ≤ r  ⊢ 100 * ε ≤ z ∧ ε * (1 + 1 / r ^ 2) ≤ z / K * (1 + 1 / r ^ 2)
      have : 100 * 1 * ε ≤ z / K := le_trans (by gcongr; exact one_le_pow₀ K1) (zout h)
      exact ⟨by linarith [div_le_self z0.le K1], by gcongr; /-> ⊢ ε ≤ z / K -/ linarith⟩
    have sign : 0 < P r + z ∧ 0 < Q r + z ∧ P r + z ≤ 2 * (Q r + z + χ (R + 2 - r) * (r ^ 2 * res s E 0 P Q r) / 4) := by
      rcases le_total r (R + 2) with h | h
      --> h : r ≤ R + 2
      · obtain ⟨a, b, c, d⟩ := A.inner C hr h
        --> a : K ^ 2 * ε ≤ Real.exp (-κ * r) / K;  b : Real.exp (-κ * r) / K ≤ P r
        --> c : Real.exp (-κ * r) / K ≤ Q r;  d : P r + Real.exp (-κ * r) / K ≤ 2 * Q r
        have f := neg_le_of_abs_le (abs_mul_le hχ (abs_mul_le (abs_self_le (sq_nonneg r)) (A.res0 r hr)))
        --> f : -(1 * (r ^ 2 * (ε * (1 + 1 / r ^ 2)))) ≤ χ (R + 2 - r) * (r ^ 2 * res s E 0 P Q r)
        have g : r ^ 2 * (ε * (1 + 1 / r ^ 2)) ≤ K ^ 2 * ε := by
          field_simp; exact C.sq_le hr (h.trans C.RRe.le)
        have : 0 < K ^ 2 * ε := by positivity
        refine ⟨?_, ?_, ?_⟩ <;> linarith
      --> h : R + 2 ≤ r
      · obtain ⟨a, b⟩ := A.cone r hr
        --> a : -ε ≤ P r;  b : P r ≤ 2 * Q r + 3 * ε
        have := (out (by linarith)).1
        --> this : 100 * ε ≤ z
        rw [(χ0 _ (by linarith)).1]; /-> ⊢ 0 < P r + z ∧ 0 < Q r + z ∧ P r + z ≤ 2 * (Q r + z + 0 * (r ^ 2 * res s E 0 P Q r) / 4) -/ refine ⟨?_, ?_, ?_⟩ <;> linarith
    have g0 := gain 0 _ sign.1 fun h => by linarith [(A.inner C hr h).2.1]
    --> g0 : z / K * (1 + 1 / r ^ 2) ≤ z * (hardy (κ - σ) r - (κ - σ) ^ 2 + U s 0 r - E) + Δ * (P r + z)
    --> ⊢ (long)
    have g1 := gain 1 _ sign.2.1 fun h => by linarith [(A.inner C hr h).2.2.1]
    --> g1 : z / K * (1 + 1 / r ^ 2) ≤ z * (hardy (κ - σ) r - (κ - σ) ^ 2 + U s 1 r - E) + Δ * (Q r + z)
    --> ⊢ (long)
    refine ⟨sign.1, sign.2.1, sign.2.2, ?_, ?_⟩
    --> ⊢ 4 * (χ (R + 2 - r) * (r ^ 2 * res s E 0 P Q r) / 4) / r ^ 2 ≤ res s E 0 P Q r + (z * (hardy (κ - σ) r - (κ - σ) ^ 2 + U s 0 r - E) + Δ * (P r + z))
    · rw [show 4 * (χ (R + 2 - r) * (r ^ 2 * res s E 0 P Q r) / 4) / r ^ 2 = χ (R + 2 - r) * res s E 0 P Q r by field_simp]
      --> ⊢ χ (R + 2 - r) * res s E 0 P Q r ≤ …
      rcases le_total r R with h | h
      --> h : r ≤ R
      · rw [(χ1 _ (by linarith)).1]; /-> ⊢ 1 * res s E 0 P Q r ≤ res s E 0 P Q r + (z * (hardy (κ - σ) r - (κ - σ) ^ 2 + U s 0 r - E) + Δ * (P r + z)) -/ linarith [show 0 ≤ z / K * (1 + 1 / r ^ 2) by positivity]
      --> h : R ≤ r
      · linarith [(out h).2, neg_le_of_abs_le (abs_mul_le
          (abs_le.2 ⟨by linarith, by linarith⟩ : |1 - χ (R + 2 - r)| ≤ 1) (A.res0 r hr))]
    --> ⊢ (-deriv χ (R + 2 - r) * J r + χ (R + 2 - r) * j r) / 2 / r ^ 2 + (χ (R + 2 - r) * J r / 2 / (r ^ 2 * (Q r + z))) ^ 2 + 4 * (χ (R + 2 - r) * (r ^ 2 * res s E 0 P Q r) / 4) ^ 2 / r ^ 2 - 2 * (χ (R + 2 - r) * (r ^ 2 * res s E 0 P Q r) / 4) * (P r + z) / r ^ 2 ≤ (Q r + z) * (res s E 1 Q P r + (z * (hardy (κ - σ) r - (κ - σ) ^ 2 + U s 1 r - E) + Δ * (Q r + z)))
    rcases le_total r (R + 2) with h | h
    --> h : r ≤ R + 2
    · obtain ⟨a, b, c, d⟩ := A.inner C hr h
      --> a : K ^ 2 * ε ≤ Real.exp (-κ * r) / K;  b : Real.exp (-κ * r) / K ≤ P r
      --> c : Real.exp (-κ * r) / K ≤ Q r;  d : P r + Real.exp (-κ * r) / K ≤ 2 * Q r
      rw [F.eq r hr]
      --> ⊢ (-deriv χ (R + 2 - r) * J r + χ (R + 2 - r) * (r ^ 2 * (P r * res s E 0 P Q r + 2 * (Q r * res s E 1 Q P r)))) / 2 / r ^ 2 + … + … - … ≤ …
      refine second_order hε K0 hr z0 c0 c1 (A.res0 r hr) (A.res1 r hr) a (by linarith) (F.total_le C A hJ hr h)
        (C.sq_le hr (h.trans C.RRe.le)) (zin h) g1 ?_
      --> ⊢ χ (R + 2 - r) = 1 ∧ -deriv χ (R + 2 - r) = 0 ∨ |(-deriv χ (R + 2 - r))| ≤ 1 ∧ 1 ≤ r ∧ 100 * K ^ 5 * ε ≤ z / K
      rcases le_total r R with h | h
      --> h : r ≤ R
      · left; /-> ⊢ χ (R + 2 - r) = 1 ∧ -deriv χ (R + 2 - r) = 0 -/ simp [χ1 (R + 2 - r) (by linarith)]
      --> h : R ≤ r
      · exact .inr ⟨by rwa [abs_neg, abs_of_nonneg c2], by linarith, zout h⟩
    --> h : R + 2 ≤ r
    · refine le_trans (by simp [χ0 (R + 2 - r) (by linarith)]) (mul_nonneg sign.2.1.le ?_)
      --> ⊢ 0 ≤ res s E 1 Q P r + (z * (hardy (κ - σ) r - (κ - σ) ^ 2 + U s 1 r - E) + Δ * (Q r + z))
      linarith [(out (by linarith)).2, neg_le_of_abs_le (A.res1 r hr)]
  --> ⊢ ∀ᶠ (r : ℝ) in 𝓝[>] 0, deriv P r + K ^ 16 * ε ^ 2 * (zeta (κ - σ) r * zlog (κ - σ) r) ≤ 0 ∧ deriv Q r + K ^ 16 * ε ^ 2 * (zeta (κ - σ) r * zlog (κ - σ) r) + χ (R + 2 - r) * J r / 2 / (r ^ 2 * (Q r + K ^ 16 * ε ^ 2 * zeta (κ - σ) r)) ≤ 0
  · have t : ∀ P, Smooth P → ∀ᶠ r in 𝓝[>] (0 : ℝ), r * deriv P r < 1 := fun P h =>
      (((continuous_id.mul (smooth_deriv h).continuous).tendsto 0).eventually (gt_mem_nhds (by simp))).filter_mono nhdsWithin_le_nhds
    filter_upwards [t P A.sP, t Q A.sQ, Ioo_mem_nhdsGT (by linarith : 0 < R + 2),
      ((zeta_steep (κ - σ)).const_mul_atBot (by positivity : 0 < K ^ 16 * ε ^ 2)).eventually_le_atBot
        (-1 - 5 * K ^ 5 * ε / 2)] with r a b ⟨hr, h⟩ c
    --> r : ℝ;  a : r * deriv P r < 1;  b : r * deriv Q r < 1;  hr : 0 < r;  h : r < R + 2
    --> c : K ^ 16 * ε ^ 2 * (r * (zeta (κ - σ) r * zlog (κ - σ) r)) ≤ -1 - 5 * K ^ 5 * ε / 2
    have q := (A.inner C hr h.le).2.2.1; have z := zpos r
    --> q : Real.exp (-κ * r) / K ≤ Q r;  z : 0 < K ^ 16 * ε ^ 2 * zeta (κ - σ) r
    have d : r * (χ (R + 2 - r) * J r / 2 / (r ^ 2 * (Q r + K ^ 16 * ε ^ 2 * zeta (κ - σ) r))) ≤ 5 * K ^ 5 * ε / 2 :=
      calc _ ≤ r * (1 * (5 * K ^ 5 * ε * (Real.exp (-κ * r) / K) * r) / 2 / (r ^ 2 * (Real.exp (-κ * r) / K))) := by
            gcongr _ * (?_ / _ / (_ * ?_))
            --> ⊢ χ (R + 2 - r) * J r ≤ 1 * (5 * K ^ 5 * ε * (Real.exp (-κ * r) / K) * r)
            · exact le_of_abs_le (abs_mul_le ((abs_self_le (bχ _).1).trans (bχ _).2.1) (F.total_le C A hJ hr h.le))
            --> ⊢ Real.exp (-κ * r) / K ≤ Q r + K ^ 16 * ε ^ 2 * zeta (κ - σ) r
            · linarith
        _ = _ := by field_simp
    have : 0 < 5 * K ^ 5 * ε / 2 := by positivity
    constructor <;> refine nonpos_of_mul_nonpos_right (a := r) ?_ hr <;> linarith

end Main

theorem upper_bound {E κ σ ε K r1 R Re Δ b : ℝ} {P Q J j : ℝ → ℝ} (C : Consts strength E κ σ ε K r1 R Re Δ)
    (A : Approx strength E κ ε K R Re P Q) (F : Flux strength E P Q J j) (hJ : |J Re| ≤ K ^ 5 * ε ^ 2)
    (hb : 41.47 * (E + Δ) ≤ b) : ¬Claim b := by
  intro h
  --> h : Claim b  ⊢ False
  obtain ⟨hK, hκ, hσ, hε, hΔ, K1⟩ := C.basic
  --> hK : 0 < K;  hκ : 0 < κ;  hσ : 0 < σ;  hε : 0 < ε;  hΔ : 0 < Δ;  K1 : 1 ≤ K
  have K0 := C.K0; have R2 := C.r12.trans C.r1R; have RRe := C.RRe
  --> K0 : 100 ≤ K;  R2 : 2 ≤ R;  RRe : R + 2 < Re
  have x1 : ∀ r, 0 ≤ r → Real.exp (-κ * r) ≤ 1 := fun r hr => by simpa using C.decay hr
  have e2 : K ^ 2 * ε ≤ 1 := le_trans (by gcongr; norm_num) (C.small.trans (x1 _ (by linarith)))
  have e1 : 100 * ε ≤ 1 := le_trans (by gcongr; nlinarith) e2
  have a0 : 0 < ε ^ 2 := by positivity
  have a1 : 3 * ε ^ 2 ≤ 1 := by nlinarith
  obtain ⟨θ, sθ, bθ, θ0, θ1⟩ := exists_step
  --> θ : ℝ → ℝ;  sθ : Smooth θ;  bθ : ∀ (r : ℝ), 0 ≤ θ r ∧ θ r ≤ 1 ∧ 0 ≤ deriv θ r ∧ deriv θ r ≤ 1
  --> θ0 : ∀ r ≤ 0, θ r = 0 ∧ deriv θ r = 0;  θ1 : ∀ (r : ℝ), 2 ≤ r → θ r = 1 ∧ deriv θ r = 0
  obtain ⟨χ, eχ⟩ : ∃ χ : ℝ → ℝ, χ = fun r => θ (r / ε ^ 2 - 1) * θ (Re - r) := ⟨_, rfl⟩
  have sχ : Smooth χ := eχ ▸ (sθ.comp (by fun_prop)).mul (sθ.comp (by fun_prop))
  have dχ : ∀ r, deriv χ r = deriv θ (r / ε ^ 2 - 1) * (1 / ε ^ 2) * θ (Re - r) + θ (r / ε ^ 2 - 1) * -deriv θ (Re - r) :=
    fun r => eχ ▸ (((smooth_has sθ _).comp r (((hasDerivAt_id' r).div_const _).sub_const 1)).fun_mul
      ((smooth_has sθ _).comp_const_sub Re r)).deriv
  have vχ : ∀ r, χ r = θ (r / ε ^ 2 - 1) * θ (Re - r) := fun r => by rw [eχ]
  have rad : Radial χ := ⟨fun r _ => sχ.contDiffAt, (gt_mem_nhds a0).mono fun r hr => by
    --> r : ℝ;  hr : r < ε ^ 2  ⊢ χ r = 0
    rw [vχ, (θ0 _ (by linarith [(div_lt_one a0).2 hr])).1, zero_mul]⟩
  obtain ⟨int, pos⟩ := radial_of_claim h hb (rad.mul (b := P) fun r _ => A.sP.contDiffAt)
    (rad.mul (b := Q) fun r _ => A.sQ.contDiffAt) (by linarith : 0 ≤ Re)
    fun r hr => by simp [vχ, θ0 (Re - r) (by linarith)]
  --> int : IntervalIntegrable (fun r => r ^ 2 * radialDensity strength (E + Δ) (fun r => χ r * P r) (fun r => χ r * Q r) r) volume 0 Re
  --> pos : 0 ≤ ∫ (r : ℝ) in 0..Re, r ^ 2 * radialDensity strength (E + Δ) (fun r => χ r * P r) (fun r => χ r * Q r) r
  let G : ℝ → ℝ := fun r => J r + r ^ 2 * (χ r * χ r) * (P r * deriv P r + 2 * (Q r * deriv Q r))
  have sub : ∀ x y, 0 ≤ x → x ≤ y → y ≤ Re → IntervalIntegrable _ volume x y := fun x y h0 h1 h2 =>
    int.mono_set (by rw [uIcc_of_le h1, uIcc_of_le (by linarith)]; /-> x y : ℝ;  h0 : 0 ≤ x;  h1 : x ≤ y;  h2 : y ≤ Re  ⊢ Icc x y ⊆ Icc 0 Re -/ exact Icc_subset_Icc h0 h2)
  --> sub : ∀ (x y : ℝ), 0 ≤ x → x ≤ y → y ≤ Re → IntervalIntegrable (fun r => r ^ 2 * radialDensity strength (E + Δ) (fun r => χ r * P r) (fun r => χ r * Q r) r) volume x y
  obtain ⟨I, I0, I1, key⟩ : ∃ I : ℝ → ℝ, I 0 = 0 ∧ 0 ≤ I Re ∧ ∀ x y c, 0 ≤ x → x ≤ y → y ≤ Re →
      (∀ r, x < r → r < y → (χ r ^ 2 - 1) * j r + r ^ 2 * deriv χ r ^ 2 * (P r ^ 2 + 2 * Q r ^ 2) ≤
        c + Δ * r ^ 2 * χ r ^ 2 * (P r ^ 2 + 2 * Q r ^ 2)) → I y - I x ≤ (G y + c * y) - (G x + c * x) := by
    refine ⟨fun y => ∫ r in 0..y, r ^ 2 * radialDensity strength (E + Δ) (fun r => χ r * P r) (fun r => χ r * Q r) r,
      by simp, pos, fun x y c h0 h1 h2 H => ?_⟩
    --> x y c : ℝ;  h0 : 0 ≤ x;  h1 : x ≤ y;  h2 : y ≤ Re
    --> H : ∀ (r : ℝ), x < r → r < y → (χ r ^ 2 - 1) * j r + r ^ 2 * deriv χ r ^ 2 * (P r ^ 2 + 2 * Q r ^ 2) ≤ c + Δ * r ^ 2 * χ r ^ 2 * (P r ^ 2 + 2 * Q r ^ 2)
    --> ⊢ (fun y => ∫ (r : ℝ) in 0..y, r ^ 2 * radialDensity strength (E + Δ) (fun r => χ r * P r) (fun r => χ r * Q r) r) y - (fun y => ∫ (r : ℝ) in 0..y, r ^ 2 * radialDensity strength (E + Δ) (fun r => χ r * P r) (fun r => χ r * Q r) r) x ≤ G y + c * y - (G x + c * x)
    have d := fun r => ((F.has r).fun_add (((hasDerivAt_pow 2 r).fun_mul ((smooth_has sχ r).fun_mul (smooth_has sχ r))).fun_mul
      (((smooth_has A.sP r).fun_mul (smooth_has (smooth_deriv A.sP) r)).fun_add
      (((smooth_has A.sQ r).fun_mul (smooth_has (smooth_deriv A.sQ) r)).const_mul 2)))).fun_add ((hasDerivAt_id' r).const_mul c)
    --> d : ∀ (r : ℝ), HasDerivAt (fun i => J i + i ^ 2 * (χ i * χ i) * (P i * deriv P i + 2 * (Q i * deriv Q i)) + c * i) (j r + ((↑2 * r ^ (2 - 1) * (χ r * χ r) + r ^ 2 * (deriv χ r * χ r + χ r * deriv χ r)) * (P r * deriv P r + 2 * (Q r * deriv Q r)) + r ^ 2 * (χ r * χ r) * (deriv P r * deriv P r + P r * deriv (deriv P) r + 2 * (deriv Q r * deriv Q r + Q r * deriv (deriv Q) r))) + c * 1) r
    beta_reduce
    --> ⊢ (∫ (r : ℝ) in 0..y, …) - ∫ (r : ℝ) in 0..x, … ≤ G y + c * y - (G x + c * x)
    rw [intervalIntegral.integral_interval_sub_left (sub _ _ le_rfl (by linarith) h2) (sub _ _ le_rfl h0 (by linarith))]
    --> ⊢ ∫ (x : ℝ) in x..y, x ^ 2 * radialDensity strength (E + Δ) (fun r => χ r * P r) (fun r => χ r * Q r) x ≤ G y + c * y - (G x + c * x)
    refine intervalIntegral.integral_le_sub_of_hasDeriv_right_of_le h1 (fun r _ => (d r).continuousAt.continuousWithinAt)
      (fun r _ => (d r).hasDerivWithinAt) ((intervalIntegrable_iff_integrableOn_Icc_of_le h1).1 (sub _ _ h0 h1 h2)) fun r hr => ?_
    --> r : ℝ;  hr : r ∈ Ioo x y
    --> ⊢ r ^ 2 * radialDensity strength (E + Δ) (fun r => χ r * P r) (fun r => χ r * Q r) r ≤ j r + ((↑2 * r ^ (2 - 1) * (χ r * χ r) + r ^ 2 * (deriv χ r * χ r + χ r * deriv χ r)) * (P r * deriv P r + 2 * (Q r * deriv Q r)) + r ^ 2 * (χ r * χ r) * (deriv P r * deriv P r + P r * deriv (deriv P) r + 2 * (deriv Q r * deriv Q r + Q r * deriv (deriv Q) r))) + c * 1
    have r0 : 0 < r := h0.trans_lt hr.1
    rw [← sub_nonneg]; refine (sub_nonneg.2 (H r hr.1 hr.2)).trans_eq ?_
    --> ⊢ c + Δ * r ^ 2 * χ r ^ 2 * (P r ^ 2 + 2 * Q r ^ 2) - ((χ r ^ 2 - 1) * j r + r ^ 2 * deriv χ r ^ 2 * (P r ^ 2 + 2 * Q r ^ 2)) = … - r ^ 2 * radialDensity strength (E + Δ) (fun r => χ r * P r) (fun r => χ r * Q r) r
    simp only [radialDensity, ((smooth_has sχ r).fun_mul (smooth_has A.sP r)).deriv,
      ((smooth_has sχ r).fun_mul (smooth_has A.sQ r)).deriv, F.eq r r0, res, ang]
    norm_num; field_simp; ring
  have mid : ∀ r, 3 * ε ^ 2 < r → θ (r / ε ^ 2 - 1) = 1 ∧ deriv θ (r / ε ^ 2 - 1) = 0 := fun r hr =>
    θ1 _ (by linarith [(lt_div_iff₀ a0).2 hr])
  have flat : ∀ r, 3 * ε ^ 2 < r → r < Re - 2 → χ r = 1 ∧ deriv χ r = 0 := fun r a b => by
    --> hb : 41.47 * (E + Δ) ≤ b✝;  h : Claim b✝;  r : ℝ;  a : 3 * ε ^ 2 < r;  b : r < Re - 2
    --> ⊢ χ r = 1 ∧ deriv χ r = 0
    simp [vχ, dχ, mid r a, θ1 (Re - r) (by linarith)]
  have edge : ∀ r x D, 0 < r → r ≤ Re → Real.exp (-κ * r) + ε ≤ x → |r * deriv χ r| ≤ D →
      (χ r ^ 2 - 1) * j r + r ^ 2 * deriv χ r ^ 2 * (P r ^ 2 + 2 * Q r ^ 2) ≤
        3 * K ^ 2 * ε * x + 3 * D ^ 2 * x ^ 2 + Δ * r ^ 2 * χ r ^ 2 * (P r ^ 2 + 2 * Q r ^ 2) := by
    intro r x D h0 h1 hx hD
    --> r x D : ℝ;  h0 : 0 < r;  h1 : r ≤ Re;  hx : Real.exp (-κ * r) + ε ≤ x;  hD : |r * deriv χ r| ≤ D
    have b : ∀ r, |θ r| ≤ 1 := fun r => (abs_self_le (bθ r).1).trans (bθ r).2.1
    have c := le_of_abs_le (abs_sq_le (abs_mul_le (b (r / ε ^ 2 - 1)) (b (Re - r)))); rw [← vχ] at c
    --> c : χ r ^ 2 ≤ (1 * 1) ^ 2
    have := le_of_abs_le (abs_add_le' (abs_mul_le (abs_le.2 ⟨by linarith [sq_nonneg (χ r)], by linarith⟩ : |χ r ^ 2 - 1| ≤ 1)
      ((F.le C A h0 h1).trans (by gcongr : _ ≤ 3 * K ^ 2 * ε * x))) (abs_mul_le (abs_sq_le hD)
      (abs_add_le' (abs_sq_le ((A.size r h0).1.trans hx)) (abs_mul_le (abs_self_le zero_le_two) (abs_sq_le ((A.size r h0).2.trans hx))))))
    --> this : (χ r ^ 2 - 1) * j r + (r * deriv χ r) ^ 2 * (P r ^ 2 + 2 * Q r ^ 2) ≤ 1 * (3 * K ^ 2 * ε * x) + D ^ 2 * (x ^ 2 + 2 * x ^ 2)
    linarith [show 0 ≤ Δ * r ^ 2 * χ r ^ 2 * (P r ^ 2 + 2 * Q r ^ 2) by positivity]
  have b' : ∀ r, |deriv θ r| ≤ 1 := fun r => (abs_self_le (bθ r).2.2.1).trans (bθ r).2.2.2
  have k1 := key 0 (3 * ε ^ 2) _ le_rfl (by linarith) (by linarith) fun r a b =>
    edge r 2 3 a (by linarith) (by linarith [x1 r a.le]) (by
      --> hb : 41.47 * (E + Δ) ≤ b✝;  h : Claim b✝;  r : ℝ;  a : 0 < r;  b : r < 3 * ε ^ 2
      --> ⊢ |r * deriv χ r| ≤ 3
      simp only [dχ, θ1 (Re - r) (by linarith), neg_zero, mul_zero, add_zero, mul_one]
      --> ⊢ |r * (deriv θ (r / ε ^ 2 - 1) * (1 / ε ^ 2))| ≤ 3
      exact (abs_mul_le ((abs_self_le a.le).trans b.le) (abs_mul_le (b' _) abs_self_le)).trans_eq (by field_simp))
  --> k1 : I (3 * ε ^ 2) - I 0 ≤ G (3 * ε ^ 2) + (3 * K ^ 2 * ε * 2 + 3 * 3 ^ 2 * 2 ^ 2) * (3 * ε ^ 2) - (G 0 + (3 * K ^ 2 * ε * 2 + 3 * 3 ^ 2 * 2 ^ 2) * 0)
  have k2 := key (3 * ε ^ 2) 1 0 (by linarith) a1 (by linarith) fun r a b =>
    le_trans (by simp [flat r a (by linarith)]) (by positivity : (0 : ℝ) ≤ _)
  --> k2 : I 1 - I (3 * ε ^ 2) ≤ G 1 + 0 * 1 - (G (3 * ε ^ 2) + 0 * (3 * ε ^ 2))
  have k4 := key 2 (Re - 2) 0 (by linarith) (by linarith) (by linarith) fun r a b =>
    le_trans (by simp [flat r (by linarith) b]) (by positivity : (0 : ℝ) ≤ _)
  --> k4 : I (Re - 2) - I 2 ≤ G (Re - 2) + 0 * (Re - 2) - (G 2 + 0 * 2)
  have k5 := key (Re - 2) Re _ (by linarith) (by linarith) le_rfl fun r a b =>
    edge r (2 * ε) (K * 1) (by linarith) b.le (by linarith [C.last, C.decay a.le])
      (abs_mul_le (abs_le.2 ⟨by linarith, by linarith [C.KR]⟩) (by simpa [dχ, mid r (by linarith)] using b' _))
  --> k5 : I Re - I (Re - 2) ≤ G Re + (3 * K ^ 2 * ε * (2 * ε) + 3 * (K * 1) ^ 2 * (2 * ε) ^ 2) * Re - (G (Re - 2) + (3 * K ^ 2 * ε * (2 * ε) + 3 * (K * 1) ^ 2 * (2 * ε) ^ 2) * (Re - 2))
  have k3 := key 1 2 (-(K ^ 18 * ε ^ 2)) (by linarith) (by linarith) (by linarith) fun r a b => by
    --> hb : 41.47 * (E + Δ) ≤ b✝;  h : Claim b✝;  r : ℝ;  a : 1 < r;  b : r < 2
    --> ⊢ (χ r ^ 2 - 1) * j r + r ^ 2 * deriv χ r ^ 2 * (P r ^ 2 + 2 * Q r ^ 2) ≤ -(K ^ 18 * ε ^ 2) + Δ * r ^ 2 * χ r ^ 2 * (P r ^ 2 + 2 * Q r ^ 2)
    have p : Real.exp (-κ * r1) / K ≤ P r :=
      le_trans (by gcongr ?_ / _; exact C.decay (b.le.trans C.r12)) (A.inner C (by linarith) (by linarith)).2.1
    have : K ^ 18 * ε ^ 2 ≤ Δ * r ^ 2 * (P r ^ 2 + 2 * Q r ^ 2) :=
      calc _ = K ^ 20 * ε ^ 2 * Real.exp (κ * r1) ^ 2 * 1 ^ 2 * ((Real.exp (-κ * r1) / K) ^ 2 + 0) := by
            rw [neg_mul, Real.exp_neg, add_zero]; /-> ⊢ K ^ 18 * ε ^ 2 = K ^ 20 * ε ^ 2 * Real.exp (κ * r1) ^ 2 * 1 ^ 2 * ((Real.exp (κ * r1))⁻¹ / K) ^ 2 -/ field_simp
        _ ≤ _ := by gcongr; exacts [C.gap, by positivity]
    simp only [flat r (by linarith) (by linarith)]; /-> ⊢ (1 ^ 2 - 1) * j r + r ^ 2 * 0 ^ 2 * (P r ^ 2 + 2 * Q r ^ 2) ≤ -(K ^ 18 * ε ^ 2) + Δ * r ^ 2 * 1 ^ 2 * (P r ^ 2 + 2 * Q r ^ 2) -/ linarith
  --> k3 : I 2 - I 1 ≤ G 2 + -(K ^ 18 * ε ^ 2) * 2 - (G 1 + -(K ^ 18 * ε ^ 2) * 1)
  have G0 : G 0 = 0 := by simp [G, F.zero]
  have G1 : G Re = J Re := by simp [G, vχ, θ0 0 le_rfl]
  have fin : (342 + 36 * K ^ 2 + K ^ 5) * ε ^ 2 < K ^ 18 * ε ^ 2 := by
    gcongr
    --> ⊢ 342 + 36 * K ^ 2 + K ^ 5 < K ^ 18
    linarith [C.pow 1, C.pow 2, C.pow 3, C.pow 4, C.pow 5, pow_le_pow_right₀ K1 (by norm_num : 6 ≤ 18)]
  linarith [le_of_abs_le hJ, mul_le_mul_of_nonneg_right e2 a0.le]

end Deuteron
end

/-! ## 5. From accurate pieces, and their total energy, to an approximate solution with a small flux. -/

noncomputable section
namespace Deuteron
open scoped ContDiff

def amp (κ : ℝ) (u : ℝ → ℝ) (r : ℝ) : ℝ := Real.exp (-κ * r) * u r

/-- The residual, with `exp (-κ r)` taken out. -/
def Lu (s E κ : ℝ) (c : ℕ) (u v : ℝ → ℝ) (r : ℝ) : ℝ :=
  (2 * κ - 2 / r) * deriv u r - deriv (deriv u) r + (2 * κ / r + U s c r - (E + κ ^ 2)) * u r +
    ang c * (1 / r ^ 2) * (u r - v r)

lemma amp_smooth (κ : ℝ) {u : ℝ → ℝ} (h : Smooth u) : Smooth (amp κ u) := ContDiff.mul (by fun_prop) h

lemma amp_has (κ : ℝ) {u : ℝ → ℝ} {u' r : ℝ} (h : HasDerivAt u u' r) :
    HasDerivAt (amp κ u) (Real.exp (-κ * r) * (u' - κ * u r)) r :=
  ((((hasDerivAt_id' r).const_mul (-κ)).exp).fun_mul h).congr_deriv (by ring)

lemma amp_deriv (κ : ℝ) {u : ℝ → ℝ} (h : Smooth u) : deriv (amp κ u) = amp κ fun r => deriv u r - κ * u r :=
  funext fun r => (amp_has κ (smooth_has h r)).deriv

lemma res_amp (s E κ : ℝ) (c : ℕ) {u : ℝ → ℝ} (h : Smooth u) (v : ℝ → ℝ) (r : ℝ) :
    res s E c (amp κ u) (amp κ v) r = Real.exp (-κ * r) * Lu s E κ c u v r := by
  rw [res, amp_deriv κ h, (amp_has κ ((smooth_has (smooth_deriv h) r).fun_sub ((smooth_has h r).const_mul κ))).deriv]
  --> ⊢ -(Real.exp (-κ * r) * (deriv (deriv u) r - κ * deriv u r - κ * (deriv u r - κ * u r))) - 2 / r * amp κ (fun r => deriv u r - κ * u r) r + ang c * (amp κ u r - amp κ v r) / r ^ 2 + (U s c r - E) * amp κ u r = …
  simp only [amp, Lu]; /-> ⊢ … - 2 / r * (Real.exp (-κ * r) * (deriv u r - κ * u r)) + ang c * (Real.exp (-κ * r) * u r - Real.exp (-κ * r) * v r) / r ^ 2 + (U s c r - E) * (Real.exp (-κ * r) * u r) = Real.exp (-κ * r) * ((2 * κ - 2 / r) * deriv u r - deriv (deriv u) r + (2 * κ / r + U s c r - (E + κ ^ 2)) * u r + ang c * (1 / r ^ 2) * (u r - v r)) -/ ring

lemma damp {κ r a e : ℝ} (h : |a| ≤ e * Real.exp (κ * r)) : |Real.exp (-κ * r) * a| ≤ e :=
  (abs_mul_le abs_self_le h).trans_eq (by rw [neg_mul, Real.exp_neg]; /-> ⊢ (Real.exp (κ * r))⁻¹ * (e * Real.exp (κ * r)) = e -/ field_simp)

lemma Close.amp {κ e r : ℝ} {u f : ℝ → ℝ} (h : Close κ e u f r) (hκ : 0 < κ) (hu : Smooth u) (hf : Smooth f) :
    |amp κ u r - amp κ f r| ≤ e ∧ |deriv (amp κ u) r - deriv (amp κ f) r| ≤ 2 * κ * e := by
  rw [amp_deriv κ hu, amp_deriv κ hf]; simp only [Deuteron.amp, ← mul_sub]
  --> ⊢ |Real.exp (-κ * r) * (u r - f r)| ≤ e ∧ |Real.exp (-κ * r) * (deriv u r - κ * u r - (deriv f r - κ * f r))| ≤ 2 * κ * e
  refine ⟨damp h.1, damp ?_⟩
  --> ⊢ |deriv u r - κ * u r - (deriv f r - κ * f r)| ≤ 2 * κ * e * Real.exp (κ * r)
  exact le_of_eq_of_le (by congr 1; ring) ((abs_sub_le' h.2.1 (abs_mul_le (abs_self_le hκ.le) h.1)).trans_eq (by ring))

lemma locate (x : ℕ → ℝ) {r : ℝ} (h : x 0 ≤ r) (n : ℕ) : ∃ i ≤ n, x i ≤ r ∧ (i < n → r ≤ x (i + 1)) := by
  induction n with
  | zero => exact ⟨0, le_rfl, h, by simp⟩
  | succ n ih =>
    obtain ⟨i, a, b, c⟩ := ih
    rcases le_total (x (n + 1)) r with d | d
    · exact ⟨_, le_rfl, d, by simp⟩
    · exact ⟨i, by omega, b, fun _ => a.eq_or_lt.elim (fun e => e ▸ d) c⟩

structure Pieces (s E κ δ K : ℝ) (S : ℕ) (x I : ℕ → ℝ) (f : ℕ → ℕ → ℝ → ℝ) : Prop where
  S0 : 0 < S
  x0 : x 0 = 0
  mono : ∀ i < S, x i ≤ x (i + 1)
  smooth : ∀ i ≤ S, ∀ c, Smooth (f i c)
  last : ∀ c, f S c = fun _ => 0
  close : ∀ i < S, ∀ c < 2, Close κ δ (f i c) (f (i + 1) c) (x (i + 1))
  meet : ∀ i, i + 1 < S → ∀ c < 2, f i c (x (i + 1)) = f (i + 1) c (x (i + 1))
  solves : ∀ i < S, ∀ r, 0 < r → x i ≤ r → r ≤ x (i + 1) → ∀ c < 2,
    |Lu s E κ c (f i c) (f i (1 - c)) r| ≤ δ * (1 + 1 / r ^ 2) * Real.exp (κ * r) ∧ |f i c r| ≤ 1
  pos : ∀ i < S, ∀ r, x i ≤ r → r ≤ x (i + 1) → 2 / K ≤ f i 0 r ∧ f i 0 r + 2 / K ≤ 2 * f i 1 r
  energy : ∀ i < S, ∃ H h : ℝ → ℝ, (∀ r, HasDerivAt H (h r) r) ∧ H (x (i + 1)) - H (x i) = I i ∧
    ∀ r, x i < r → r < x (i + 1) → h r = r ^ 2 * radialDensity s E (amp κ (f i 0)) (amp κ (f i 1)) r

theorem assemble {s E κ σ ε δ K r1 R Δ : ℝ} {S : ℕ} {x I : ℕ → ℝ} {f : ℕ → ℕ → ℝ → ℝ}
    (C : Consts s E κ σ ε K r1 R (x S) Δ) (D : Pieces s E κ δ K S x I f) (hδ : 0 < δ)
    (hε : ε = δ * (2 + 2 * S * (4 * κ ^ 2 + 4 * κ + 8 + envelope s / pionMass)))
    (hI : |∑ i ∈ Finset.range S, I i| ≤ K ^ 5 * ε ^ 2 / 2) :
    ∃ P Q J j, Approx s E κ ε K R (x S) P Q ∧ Flux s E P Q J j ∧ |J (x S)| ≤ K ^ 5 * ε ^ 2 := by
  obtain ⟨hK, hκ, hσ, ε0, hΔ, K1⟩ := C.basic
  --> hK : 0 < K;  hκ : 0 < κ;  hσ : 0 < σ;  ε0 : 0 < ε;  hΔ : 0 < Δ;  K1 : 1 ≤ K
  have U0 : 0 ≤ envelope s / pionMass := div_nonneg (envelope_nonneg C.s0) mass_pos.le
  have hE : |E + κ ^ 2| ≤ κ ^ 2 := C.near.trans (by nlinarith [C.σκ])
  have mono : ∀ i k, i ≤ k → k ≤ S → x i ≤ x k := fun i k h => by
    --> i k : ℕ;  h : i ≤ k  ⊢ k ≤ S → x i ≤ x k
    induction k, h using Nat.le_induction with
    --> ⊢ i ≤ S → x i ≤ x i
    | base => simp
    --> ih : k ≤ S → x i ≤ x k  ⊢ k + 1 ≤ S → x i ≤ x (k + 1)
    | succ k _ ih => exact fun h => (ih (by omega)).trans (D.mono k h)
  have xpos : ∀ i ≤ S, 0 ≤ x i := fun i h => D.x0 ▸ mono 0 i i.zero_le h
  have : ∀ c < 2, _ := fun c hc => glue (f · c) x hκ hδ S (fun i h => D.smooth i h c) mono fun i h => D.close i h c hc
  --> this : ∀ c < 2, ∃ u, Smooth u ∧ ∀ s ≤ S, ∀ (r : ℝ), x s ≤ r → (s < S → r ≤ x (s + 1)) → Close κ (2 * ↑S * δ) u (f s c) r
  choose! u su cu using this
  --> u : ℕ → ℝ → ℝ;  su : ∀ c < 2, Smooth (u c)
  --> cu : ∀ c < 2, ∀ s ≤ S, ∀ (r : ℝ), x s ≤ r → (s < S → r ≤ x (s + 1)) → Close κ (2 * ↑S * δ) (u c) (f s c) r
  have eε : 2 * S * δ ≤ ε := by
    have : 0 ≤ δ * (2 + 2 * S * (4 * κ ^ 2 + 4 * κ + 7 + envelope s / pionMass)) := by positivity
    linarith
  have δε : δ ≤ ε := by nlinarith [show (1 : ℝ) ≤ S from Nat.one_le_cast.2 D.S0]
  have near := fun c hc i hi r a b => ((cu c hc i hi r a b).mono hκ.le eε).amp hκ (su c hc) (D.smooth i hi c)
  --> near : ∀ c < 2, ∀ i ≤ S, ∀ (r : ℝ), x i ≤ r → (i < S → r ≤ x (i + 1)) → |amp κ (u c) r - amp κ (f i c) r| ≤ ε ∧ |deriv (amp κ (u c)) r - deriv (amp κ (f i c)) r| ≤ 2 * κ * ε
  have loc := fun r (hr : 0 < r) => locate x (D.x0.trans_le hr.le) S
  --> loc : ∀ (r : ℝ), 0 < r → ∃ i ≤ S, x i ≤ r ∧ (i < S → r ≤ x (i + 1))
  have sol : ∀ i ≤ S, ∀ r, 0 < r → x i ≤ r → (i < S → r ≤ x (i + 1)) → ∀ c < 2,
      |Lu s E κ c (f i c) (f i (1 - c)) r| ≤ δ * (1 + 1 / r ^ 2) * Real.exp (κ * r) ∧ |f i c r| ≤ 1 := by
    intro i hi r hr a b
    --> i : ℕ;  hi : i ≤ S;  r : ℝ;  hr : 0 < r;  a : x i ≤ r;  b : i < S → r ≤ x (i + 1)
    rcases hi.eq_or_lt with rfl | hi
    --> C : Consts s E κ σ ε K r1 R (x i) Δ;  D : Pieces s E κ δ K i x I f
    --> hε : ε = δ * (2 + 2 * ↑i * (4 * κ ^ 2 + 4 * κ + 8 + envelope s / pionMass))
    --> hI : |∑ i ∈ Finset.range i, I i| ≤ K ^ 5 * ε ^ 2 / 2
    --> mono : ∀ (i_1 k : ℕ), i_1 ≤ k → k ≤ i → x i_1 ≤ x k;  xpos : ∀ i_1 ≤ i, 0 ≤ x i_1
    --> cu : ∀ c < 2, ∀ s ≤ i, ∀ (r : ℝ), x s ≤ r → (s < i → r ≤ x (s + 1)) → Close κ (2 * ↑i * δ) (u c) (f s c) r
    --> eε : 2 * ↑i * δ ≤ ε
    --> near : ∀ c < 2, ∀ i_1 ≤ i, ∀ (r : ℝ), x i_1 ≤ r → (i_1 < i → r ≤ x (i_1 + 1)) → |amp κ (u c) r - amp κ (f i_1 c) r| ≤ ε ∧ |deriv (amp κ (u c)) r - deriv (amp κ (f i_1 c)) r| ≤ 2 * κ * ε
    --> loc : ∀ (r : ℝ), 0 < r → ∃ i_1 ≤ i, x i_1 ≤ r ∧ (i_1 < i → r ≤ x (i_1 + 1));  hi : i ≤ i
    --> b : i < i → r ≤ x (i + 1)
    · exact fun c _ => ⟨le_trans (by simp [Lu, D.last]) (by positivity : (0 : ℝ) ≤ _), by simp [D.last]⟩
    --> hi : i < S
    · exact D.solves i hi r hr a (b hi)
  have resid : ∀ c < 2, ∀ r, 0 < r → |res s E c (amp κ (u c)) (amp κ (u (1 - c))) r| ≤ ε * (1 + 1 / r ^ 2) := by
    intro c hc r hr
    --> c : ℕ;  hc : c < 2;  r : ℝ;  hr : 0 < r
    obtain ⟨i, hi, a, b⟩ := loc r hr
    --> i : ℕ;  hi : i ≤ S;  a : x i ≤ r;  b : i < S → r ≤ x (i + 1)
    obtain ⟨c0, c1, c2⟩ := cu c hc i hi r a b
    --> c0 : |u c r - f i c r| ≤ 2 * ↑S * δ * Real.exp (κ * r)
    --> c1 : |deriv (u c) r - deriv (f i c) r| ≤ 2 * ↑S * δ * κ * Real.exp (κ * r)
    --> c2 : |deriv (deriv (u c)) r - deriv (deriv (f i c)) r| ≤ 2 * ↑S * δ * κ * κ * Real.exp (κ * r)
    have ha : |ang c| ≤ 4 := by unfold ang; /-> ⊢ |if c = 0 then 4 else 2| ≤ 4 -/ split_ifs <;> norm_num
    have := abs_add_le' (sol i hi r hr a b c hc).1 (abs_add_le' (abs_add_le' (abs_sub_le' (abs_mul_le
      (abs_sub_le' (abs_self_le (a := 2 * κ)) (abs_self_le (a := 2 / r))) c1) c2) (abs_mul_le
      (abs_sub_le' (abs_add_le' (abs_self_le (a := 2 * κ / r)) (U_bounded C.s0 c hr.le)) hE) c0))
      (abs_mul_le (abs_mul_le ha (abs_self_le (a := 1 / r ^ 2))) (abs_sub_le' c0 (cu (1 - c) (by omega) i hi r a b).1)))
    rw [res_amp _ _ _ _ (su c hc)]
    --> ⊢ |Real.exp (-κ * r) * Lu s E κ c (u c) (u (1 - c)) r| ≤ ε * (1 + 1 / r ^ 2)
    refine damp (le_of_eq_of_le (by congr 1; unfold Lu; ring) (this.trans ?_))
    --> ⊢ δ * (1 + 1 / r ^ 2) * Real.exp (κ * r) + ((2 * κ + 2 / r) * (2 * ↑S * δ * κ * Real.exp (κ * r)) + 2 * ↑S * δ * κ * κ * Real.exp (κ * r) + (2 * κ / r + envelope s / pionMass + κ ^ 2) * (2 * ↑S * δ * Real.exp (κ * r)) + 4 * (1 / r ^ 2) * (2 * ↑S * δ * Real.exp (κ * r) + 2 * ↑S * δ * Real.exp (κ * r))) ≤ ε * (1 + 1 / r ^ 2) * Real.exp (κ * r)
    have : 0 ≤ δ * Real.exp (κ * r) * (1 + 1 / r ^ 2 + 2 * S * (2 * κ * ((1 - 1 / r) ^ 2 + 1 + 1 / r ^ 2) + 8 +
      (4 * κ ^ 2 + envelope s / pionMass) / r ^ 2)) := by positivity
    rw [hε]; /-> ⊢ … ≤ δ * (2 + 2 * ↑S * (4 * κ ^ 2 + 4 * κ + 8 + envelope s / pionMass)) * (1 + 1 / r ^ 2) * Real.exp (κ * r) -/ linear_combination this
  have size : ∀ c < 2, ∀ r, 0 < r → |amp κ (u c) r| ≤ Real.exp (-κ * r) + ε := by
    intro c hc r hr
    --> c : ℕ;  hc : c < 2;  r : ℝ;  hr : 0 < r
    obtain ⟨i, hi, a, b⟩ := loc r hr
    --> i : ℕ;  hi : i ≤ S;  a : x i ≤ r;  b : i < S → r ≤ x (i + 1)
    simpa only [amp, mul_one, add_sub_cancel] using abs_add_le' (abs_mul_le (abs_self_le (a := Real.exp (-κ * r)))
      (sol i hi r hr a b c hc).2) (near c hc i hi r a b).1
  have cone : ∀ r, 0 < r → ∃ m, 0 ≤ m ∧ (r < x S → m = 2 * (Real.exp (-κ * r) / K)) ∧ m - ε ≤ amp κ (u 0) r ∧
      amp κ (u 0) r + m ≤ 2 * amp κ (u 1) r + 3 * ε := by
    intro r hr
    --> r : ℝ;  hr : 0 < r
    obtain ⟨i, hi, a, b⟩ := loc r hr
    --> i : ℕ;  hi : i ≤ S;  a : x i ≤ r;  b : i < S → r ≤ x (i + 1)
    obtain ⟨a0, b0⟩ := abs_le.1 (near 0 two_pos i hi r a b).1
    --> a0 : -ε ≤ amp κ (u 0) r - amp κ (f i 0) r;  b0 : amp κ (u 0) r - amp κ (f i 0) r ≤ ε
    obtain ⟨a1, b1⟩ := abs_le.1 (near 1 one_lt_two i hi r a b).1
    --> a1 : -ε ≤ amp κ (u 1) r - amp κ (f i 1) r;  b1 : amp κ (u 1) r - amp κ (f i 1) r ≤ ε
    simp only [amp] at a0 b0 a1 b1 ⊢
    --> a0 : -ε ≤ Real.exp (-κ * r) * u 0 r - Real.exp (-κ * r) * f i 0 r
    --> b0 : Real.exp (-κ * r) * u 0 r - Real.exp (-κ * r) * f i 0 r ≤ ε
    --> a1 : -ε ≤ Real.exp (-κ * r) * u 1 r - Real.exp (-κ * r) * f i 1 r
    --> b1 : Real.exp (-κ * r) * u 1 r - Real.exp (-κ * r) * f i 1 r ≤ ε
    --> ⊢ ∃ m, 0 ≤ m ∧ … ∧ m - ε ≤ Real.exp (-κ * r) * u 0 r ∧ Real.exp (-κ * r) * u 0 r + m ≤ 2 * (Real.exp (-κ * r) * u 1 r) + 3 * ε
    rcases hi.eq_or_lt with rfl | hi
    --> C : Consts s E κ σ ε K r1 R (x i) Δ;  D : Pieces s E κ δ K i x I f
    --> hε : ε = δ * (2 + 2 * ↑i * (4 * κ ^ 2 + 4 * κ + 8 + envelope s / pionMass))
    --> hI : |∑ i ∈ Finset.range i, I i| ≤ K ^ 5 * ε ^ 2 / 2
    --> mono : ∀ (i_1 k : ℕ), i_1 ≤ k → k ≤ i → x i_1 ≤ x k;  xpos : ∀ i_1 ≤ i, 0 ≤ x i_1
    --> cu : ∀ c < 2, ∀ s ≤ i, ∀ (r : ℝ), x s ≤ r → (s < i → r ≤ x (s + 1)) → Close κ (2 * ↑i * δ) (u c) (f s c) r
    --> eε : 2 * ↑i * δ ≤ ε
    --> near : ∀ c < 2, ∀ i_1 ≤ i, ∀ (r : ℝ), x i_1 ≤ r → (i_1 < i → r ≤ x (i_1 + 1)) → |amp κ (u c) r - amp κ (f i_1 c) r| ≤ ε ∧ |deriv (amp κ (u c)) r - deriv (amp κ (f i_1 c)) r| ≤ 2 * κ * ε
    --> loc : ∀ (r : ℝ), 0 < r → ∃ i_1 ≤ i, x i_1 ≤ r ∧ (i_1 < i → r ≤ x (i_1 + 1))
    --> sol : ∀ i_1 ≤ i, ∀ (r : ℝ), 0 < r → x i_1 ≤ r → (i_1 < i → r ≤ x (i_1 + 1)) → ∀ c < 2, |Lu s E κ c (f i_1 c) (f i_1 (1 - c)) r| ≤ … ∧ |f i_1 c r| ≤ 1
    --> hi : i ≤ i;  b : i < i → r ≤ x (i + 1)
    --> ⊢ ∃ m, 0 ≤ m ∧ (r < x i → m = 2 * (Real.exp (-κ * r) / K)) ∧ …
    · simp only [D.last] at a0 b0 a1 b1
      --> a0 : -ε ≤ Real.exp (-κ * r) * u 0 r - Real.exp (-κ * r) * 0
      --> b0 : Real.exp (-κ * r) * u 0 r - Real.exp (-κ * r) * 0 ≤ ε
      --> a1 : -ε ≤ Real.exp (-κ * r) * u 1 r - Real.exp (-κ * r) * 0
      --> b1 : Real.exp (-κ * r) * u 1 r - Real.exp (-κ * r) * 0 ≤ ε
      exact ⟨0, le_rfl, fun h => absurd a h.not_ge, by linarith, by linarith⟩
    --> hi : i < S
    obtain ⟨p, q⟩ := D.pos i hi r a (b hi)
    --> p : 2 / K ≤ f i 0 r;  q : f i 0 r + 2 / K ≤ 2 * f i 1 r
    exact ⟨_, by positivity, fun _ => rfl, by linear_combination a0 + Real.exp (-κ * r) * p,
      by linear_combination b0 + 2 * a1 + Real.exp (-κ * r) * q⟩
  have A : Approx s E κ ε K R (x S) (amp κ (u 0)) (amp κ (u 1)) :=
    ⟨amp_smooth κ (su 0 two_pos), amp_smooth κ (su 1 one_lt_two), resid 0 two_pos, resid 1 one_lt_two,
      fun r hr => ⟨size 0 two_pos r hr, size 1 one_lt_two r hr⟩,
      fun r hr => by obtain ⟨m, a, -, b, c⟩ := cone r hr; /-> r : ℝ;  hr : 0 < r;  m : ℝ;  a : 0 ≤ m;  b : m - ε ≤ amp κ (u 0) r;  c : amp κ (u 0) r + m ≤ 2 * amp κ (u 1) r + 3 * ε  ⊢ -ε ≤ amp κ (u 0) r ∧ amp κ (u 0) r ≤ 2 * amp κ (u 1) r + 3 * ε -/ constructor <;> linarith,
      fun r hr h => by obtain ⟨m, -, a, b⟩ := cone r hr; /-> r : ℝ;  hr : 0 < r;  h : r < x S;  m : ℝ;  a : r < x S → m = 2 * (Real.exp (-κ * r) / K);  b : m - ε ≤ amp κ (u 0) r ∧ amp κ (u 0) r + m ≤ 2 * amp κ (u 1) r + 3 * ε  ⊢ 2 * (Real.exp (-κ * r) / K) - ε ≤ amp κ (u 0) r ∧ amp κ (u 0) r + 2 * (Real.exp (-κ * r) / K) ≤ 2 * amp κ (u 1) r + 3 * ε -/ exact a h ▸ b⟩
  have n0 := near 0 two_pos; have n1 := near 1 one_lt_two
  --> n0 : ∀ i ≤ S, ∀ (r : ℝ), x i ≤ r → (i < S → r ≤ x (i + 1)) → |amp κ (u 0) r - amp κ (f i 0) r| ≤ ε ∧ |deriv (amp κ (u 0)) r - deriv (amp κ (f i 0)) r| ≤ 2 * κ * ε
  --> n1 : ∀ i ≤ S, ∀ (r : ℝ), x i ≤ r → (i < S → r ≤ x (i + 1)) → |amp κ (u 1) r - amp κ (f i 1) r| ≤ ε ∧ |deriv (amp κ (u 1)) r - deriv (amp κ (f i 1)) r| ≤ 2 * κ * ε
  clear cone size resid sol loc near eε cu su hε
  generalize amp κ (u 0) = P at *
  --> P : ℝ → ℝ;  A : Approx s E κ ε K R (x S) P (amp κ (u 1))
  --> n0 : ∀ i ≤ S, ∀ (r : ℝ), x i ≤ r → (i < S → r ≤ x (i + 1)) → |P r - amp κ (f i 0) r| ≤ ε ∧ |deriv P r - deriv (amp κ (f i 0)) r| ≤ 2 * κ * ε
  generalize amp κ (u 1) = Q at *
  --> Q : ℝ → ℝ
  --> n1 : ∀ i ≤ S, ∀ (r : ℝ), x i ≤ r → (i < S → r ≤ x (i + 1)) → |Q r - amp κ (f i 1) r| ≤ ε ∧ |deriv Q r - deriv (amp κ (f i 1)) r| ≤ 2 * κ * ε
  --> A : Approx s E κ ε K R (x S) P Q
  obtain ⟨J, j, F⟩ := exists_flux C.s0 E A.sP A.sQ
  --> J j : ℝ → ℝ;  F : Flux s E P Q J j
  refine ⟨P, Q, J, j, A, F, ?_⟩
  --> ⊢ |J (x S)| ≤ K ^ 5 * ε ^ 2
  let Bd : ℕ → ℝ → ℝ := fun i r => J r +
    r ^ 2 * ((2 * amp κ (f i 0) r - P r) * deriv P r + 2 * ((2 * amp κ (f i 1) r - Q r) * deriv Q r))
  have K0 := C.K0; have Kκ : κ ≤ K / 100 := by linarith [C.Kκ]
  --> K0 : 100 ≤ K
  have one : ∀ i < S, |I i - (Bd i (x (i + 1)) - Bd i (x i))| ≤ K ^ 4 * ε ^ 2 / 4 * (x (i + 1) - x i) := by
    intro i hi
    --> i : ℕ;  hi : i < S
    obtain ⟨H, h, dH, eH, eh⟩ := D.energy i hi
    --> H h : ℝ → ℝ;  dH : ∀ (r : ℝ), HasDerivAt H (h r) r;  eH : H (x (i + 1)) - H (x i) = I i
    --> eh : ∀ (r : ℝ), x i < r → r < x (i + 1) → h r = r ^ 2 * radialDensity s E (amp κ (f i 0)) (amp κ (f i 1)) r
    have d := fun c {P} (hP : Smooth P) r => (((smooth_has (amp_smooth κ (D.smooth i hi.le c)) r).const_mul 2).fun_sub
      (smooth_has hP r)).fun_mul (smooth_has (smooth_deriv hP) r)
    --> d : ∀ (c : ℕ) {P : ℝ → ℝ}, Smooth P → ∀ (r : ℝ), HasDerivAt (fun i_1 => (2 * amp κ (f i c) i_1 - P i_1) * deriv P i_1) ((2 * deriv (amp κ (f i c)) r - deriv P r) * deriv P r + (2 * amp κ (f i c) r - P r) * deriv (deriv P) r) r
    refine le_of_eq_of_le (by rw [← eH]; congr 1; simp only [Bd]; ring) ((compare_abs (D.mono i hi)
      (fun r => (dH r).fun_sub ((F.has r).fun_add ((hasDerivAt_pow 2 r).fun_mul ((d 0 A.sP r).fun_add ((d 1 A.sQ r).const_mul 2)))))
      (fun r => (hasDerivAt_id' r).const_mul (K ^ 4 * ε ^ 2 / 4)) fun r a b => ?_).trans_eq (mul_sub _ _ _).symm)
    --> r : ℝ;  a : x i < r;  b : r < x (i + 1)
    --> ⊢ |h r - (j r + (↑2 * r ^ (2 - 1) * ((2 * amp κ (f i 0) r - P r) * deriv P r + 2 * ((2 * amp κ (f i 1) r - Q r) * deriv Q r)) + r ^ 2 * ((2 * deriv (amp κ (f i 0)) r - deriv P r) * deriv P r + (2 * amp κ (f i 0) r - P r) * deriv (deriv P) r + 2 * ((2 * deriv (amp κ (f i 1)) r - deriv Q r) * deriv Q r + (2 * amp κ (f i 1) r - Q r) * deriv (deriv Q) r))))| ≤ K ^ 4 * ε ^ 2 / 4 * 1
    have hr := (xpos i hi.le).trans_lt a
    --> hr : 0 < r
    obtain ⟨p0, p1⟩ := n0 i hi.le r a.le fun _ => b.le
    --> p0 : |P r - amp κ (f i 0) r| ≤ ε;  p1 : |deriv P r - deriv (amp κ (f i 0)) r| ≤ 2 * κ * ε
    obtain ⟨q0, q1⟩ := n1 i hi.le r a.le fun _ => b.le
    --> q0 : |Q r - amp κ (f i 1) r| ≤ ε;  q1 : |deriv Q r - deriv (amp κ (f i 1)) r| ≤ 2 * κ * ε
    have hU : ∀ c, |U s c r - E| ≤ K ^ 2 / 100 := fun c =>
      le_of_eq_of_le (by congr 1; ring) ((abs_add_le' (abs_sub_le' (U_bounded C.s0 c hr.le) hE)
        (abs_self_le (sq_nonneg κ))).trans (by nlinarith [C.KU]))
    have t := fun {a b c d : ℝ} (ha : |a| ≤ ε) (hb : |b| ≤ 2 * κ * ε) (hc : |c| ≤ K ^ 2 / 100) (hd : |d| ≤ ε * (1 + 1 / r ^ 2)) =>
      abs_mul_le (abs_self_le (sq_nonneg r)) (abs_sub_le' (abs_add_le' (abs_sq_le hb) (abs_mul_le hc (abs_sq_le ha)))
        (abs_mul_le (abs_add_le' ha ha) hd))
    --> t : ∀ {a b c d : ℝ}, |a| ≤ ε → |b| ≤ 2 * κ * ε → |c| ≤ K ^ 2 / 100 → |d| ≤ ε * (1 + 1 / r ^ 2) → |r ^ 2 * (b ^ 2 + c * a ^ 2 - (a + a) * d)| ≤ r ^ 2 * ((2 * κ * ε) ^ 2 + K ^ 2 / 100 * ε ^ 2 + (ε + ε) * (ε * (1 + 1 / r ^ 2)))
    refine le_of_eq_of_le ?_ ((abs_add_le' (abs_add_le' (t p0 p1 (hU 0) (A.res0 r hr)) (abs_mul_le (abs_self_le zero_le_two)
      (t q0 q1 (hU 1) (A.res1 r hr)))) (abs_mul_le (abs_self_le zero_le_four) (abs_sq_le (abs_sub_le' p0 q0)))).trans ?_)
    --> ⊢ … = |r ^ 2 * ((deriv P r - deriv (amp κ (f i 0)) r) ^ 2 + (U s 0 r - E) * (P r - amp κ (f i 0) r) ^ 2 - (P r - amp κ (f i 0) r + (P r - amp κ (f i 0) r)) * res s E 0 P Q r) + 2 * (r ^ 2 * ((deriv Q r - deriv (amp κ (f i 1)) r) ^ 2 + (U s 1 r - E) * (Q r - amp κ (f i 1) r) ^ 2 - (Q r - amp κ (f i 1) r + (Q r - amp κ (f i 1) r)) * res s E 1 Q P r)) + 4 * (P r - amp κ (f i 0) r - (Q r - amp κ (f i 1) r)) ^ 2|
    · congr 1; simp only [eh r a b, F.eq r hr, radialDensity, res, ang]; norm_num; field_simp; ring
    --> ⊢ r ^ 2 * ((2 * κ * ε) ^ 2 + K ^ 2 / 100 * ε ^ 2 + (ε + ε) * (ε * (1 + 1 / r ^ 2))) + 2 * (r ^ 2 * ((2 * κ * ε) ^ 2 + K ^ 2 / 100 * ε ^ 2 + (ε + ε) * (ε * (1 + 1 / r ^ 2)))) + 4 * (ε + ε) ^ 2 ≤ K ^ 4 * ε ^ 2 / 4 * 1
    have r2 : r ^ 2 ≤ K ^ 2 := by linarith [C.sq_le hr (b.le.trans (mono _ _ hi le_rfl))]
    calc _ = (r ^ 2 * (12 * κ ^ 2 + 3 * (K ^ 2 / 100) + 6) + 22) * ε ^ 2 := by field_simp; /-> ⊢ (r ^ 2 * (2 ^ 2 * κ ^ 2 * 100 + K ^ 2) + 100 * (1 + 1) * (r ^ 2 + 1)) * (1 + 2) + 100 * (1 + 1) ^ 2 * 4 = r ^ 2 * (κ ^ 2 * 100 * 12 + K ^ 2 * 3 + 100 * 6) + 100 * 22 -/ ring
      _ ≤ (K ^ 2 * (12 * (K / 100) ^ 2 + 3 * (K ^ 2 / 100) + 6) + 22) * ε ^ 2 := by gcongr
      _ ≤ K ^ 4 / 4 * ε ^ 2 := by gcongr; /-> ⊢ K ^ 2 * (12 * (K / 100) ^ 2 + 3 * (K ^ 2 / 100) + 6) + 22 ≤ K ^ 4 / 4 -/ linarith [C.pow 1, C.pow 2, C.pow 3]
      _ = _ := by ring
  have all : ∀ n < S, |∑ i ∈ Finset.range (n + 1), I i - Bd n (x (n + 1))| ≤ K ^ 4 * ε ^ 2 / 4 * x (n + 1) := by
    intro n hn
    --> n : ℕ;  hn : n < S
    induction n with
    --> hn : 0 < S  ⊢ |∑ i ∈ Finset.range (0 + 1), I i - Bd 0 (x (0 + 1))| ≤ K ^ 4 * ε ^ 2 / 4 * x (0 + 1)
    | zero => simpa [Bd, D.x0, F.zero] using one 0 hn
    | succ n ih =>
      --> ih : n < S → |∑ i ∈ Finset.range (n + 1), I i - Bd n (x (n + 1))| ≤ K ^ 4 * ε ^ 2 / 4 * x (n + 1)
      --> hn : n + 1 < S
      --> ⊢ |∑ i ∈ Finset.range (n + 1 + 1), I i - Bd (n + 1) (x (n + 1 + 1))| ≤ K ^ 4 * ε ^ 2 / 4 * x (n + 1 + 1)
      refine le_of_eq_of_le ?_ ((abs_add_le' (ih (by omega)) (one _ hn)).trans_eq (by ring))
      --> ⊢ … = |∑ i ∈ Finset.range (n + 1), I i - Bd n (x (n + 1)) + (I (n + 1) - (Bd (n + 1) (x (n + 1 + 1)) - Bd (n + 1) (x (n + 1))))|
      rw [Finset.sum_range_succ]; congr 1
      --> ⊢ ∑ x ∈ Finset.range (n + 1), I x + I (n + 1) - Bd (n + 1) (x (n + 1 + 1)) = …
      simp only [Bd, amp, D.meet n hn 0 two_pos, D.meet n hn 1 one_lt_two]; ring
  obtain ⟨n, rfl⟩ := Nat.exists_eq_add_one.2 D.S0
  --> n : ℕ;  C : Consts s E κ σ ε K r1 R (x (n + 1)) Δ;  D : Pieces s E κ δ K (n + 1) x I f
  --> hI : |∑ i ∈ Finset.range (n + 1), I i| ≤ K ^ 5 * ε ^ 2 / 2
  --> mono : ∀ (i k : ℕ), i ≤ k → k ≤ n + 1 → x i ≤ x k;  xpos : ∀ i ≤ n + 1, 0 ≤ x i
  --> n0 : ∀ i ≤ n + 1, ∀ (r : ℝ), x i ≤ r → (i < n + 1 → r ≤ x (i + 1)) → …
  --> n1 : ∀ i ≤ n + 1, ∀ (r : ℝ), x i ≤ r → (i < n + 1 → r ≤ x (i + 1)) → …
  --> A : Approx s E κ ε K R (x (n + 1)) P Q
  --> one : ∀ i < n + 1, |I i - (Bd i (x (i + 1)) - Bd i (x i))| ≤ K ^ 4 * ε ^ 2 / 4 * (x (i + 1) - x i)
  --> all : ∀ n_1 < n + 1, |∑ i ∈ Finset.range (n_1 + 1), I i - Bd n_1 (x (n_1 + 1))| ≤ K ^ 4 * ε ^ 2 / 4 * x (n_1 + 1)
  --> ⊢ |J (x (n + 1))| ≤ K ^ 5 * ε ^ 2
  have fin : ∀ c < 2, ∀ P : ℝ → ℝ, |P (x (n + 1)) - amp κ (f (n + 1) c) (x (n + 1))| ≤ ε ∧
      |deriv P (x (n + 1)) - deriv (amp κ (f (n + 1) c)) (x (n + 1))| ≤ 2 * κ * ε → δ ≤ ε →
      |(2 * amp κ (f n c) (x (n + 1)) - P (x (n + 1))) * deriv P (x (n + 1))| ≤ (2 * ε + ε) * (2 * (K / 100) * ε) := by
    intro c hc P h hd
    --> F : Flux s E P✝ Q J j
    --> n0 : ∀ i ≤ n + 1, ∀ (r : ℝ), x i ≤ r → (i < n + 1 → r ≤ x (i + 1)) → |P✝ r - amp κ (f i 0) r| ≤ ε ∧ |deriv P✝ r - deriv (amp κ (f i 0)) r| ≤ 2 * κ * ε
    --> A : Approx s E κ ε K R (x (n + 1)) P✝ Q;  c : ℕ;  hc : c < 2
    --> h : |P (x (n + 1)) - amp κ (f (n + 1) c) (x (n + 1))| ≤ ε ∧ |deriv P (x (n + 1)) - deriv (amp κ (f (n + 1) c)) (x (n + 1))| ≤ 2 * κ * ε
    --> hd : δ ≤ ε
    have z : amp κ (f (n + 1) c) = fun _ => 0 := by ext; /-> ⊢ amp κ (f (n + 1) c) x✝ = 0 -/ simp [amp, D.last]
    --> z : amp κ (f (n + 1) c) = fun x => 0
    have := ((D.close n (by omega) c hc).amp hκ (D.smooth _ (by omega) c) (D.smooth _ le_rfl c)).1.trans hd
    --> this : |amp κ (f n c) (x (n + 1)) - amp κ (f (n + 1) c) (x (n + 1))| ≤ ε
    simp only [z, deriv_const, sub_zero] at h this
    --> h : |P (x (n + 1))| ≤ ε ∧ |deriv P (x (n + 1))| ≤ 2 * κ * ε;  this : |amp κ (f n c) (x (n + 1))| ≤ ε
    exact abs_mul_le (abs_sub_le' (abs_mul_le abs_self_le this) h.1) (h.2.trans (by gcongr))
  have xK : x (n + 1) ≤ K := by linarith [C.KR]
  refine le_of_eq_of_le (by congr 1; simp only [Bd]; ring) ((abs_sub_le' (abs_sub_le' hI
    ((all n (by omega)).trans (mul_le_mul_of_nonneg_left xK (by positivity))))
    (abs_mul_le (abs_sq_le ((abs_self_le (xpos _ le_rfl)).trans xK))
    (abs_add_le' (fin 0 two_pos P (n0 _ le_rfl _ le_rfl (by simp)) δε)
    (abs_mul_le (abs_self_le zero_le_two) (fin 1 one_lt_two Q (n1 _ le_rfl _ le_rfl (by simp)) δε))))).trans ?_)
  --> ⊢ K ^ 5 * ε ^ 2 / 2 + K ^ 4 * ε ^ 2 / 4 * K + K ^ 2 * ((2 * ε + ε) * (2 * (K / 100) * ε) + 2 * ((2 * ε + ε) * (2 * (K / 100) * ε))) ≤ K ^ 5 * ε ^ 2
  have : K ^ 3 * ε ^ 2 ≤ K ^ 5 * ε ^ 2 := by gcongr; /-> ⊢ 3 ≤ 5 -/ norm_num
  linarith [show 0 ≤ K ^ 3 * ε ^ 2 by positivity]

end Deuteron
end

/-! ## 6. The polynomials of `numerics.py` nearly solve the radial equations. -/

noncomputable section
namespace Numerics
open Deuteron Finset
open scoped ContDiff

section Sums
variable {f : ℕ → ℝ} {a b n : ℕ}

lemma sum_extend (h : a ≤ b) (z : ∀ n, a ≤ n → f n = 0) : ∑ n ∈ range b, f n = ∑ n ∈ range a, f n :=
  (sum_subset (range_mono h) fun n _ hn => z n (by simpa using hn)).symm

lemma sum_below (h : a ≤ n) : ∑ k ∈ range n, (if k < a then f k else 0) = ∑ k ∈ range a, f k := by
  rw [sum_extend h fun n hn => if_neg (by omega)]; exact sum_congr rfl fun k hk => if_pos (mem_range.1 hk)

lemma sum_same {g : ℕ → ℝ} (h : ∀ i < n, f i = g i) : ∑ i ∈ range n, f i = ∑ i ∈ range n, g i :=
  sum_congr rfl fun i hi => h i (mem_range.1 hi)

lemma abs_sum_le {g : ℕ → ℝ} (h : ∀ i < n, |f i| ≤ g i) : |∑ i ∈ range n, f i| ≤ ∑ i ∈ range n, g i :=
  (abs_sum_le_sum_abs _ _).trans (sum_le_sum fun i hi => h i (mem_range.1 hi))

lemma sum_blocks (f : ℕ → ℝ) (a b : ℕ) : ∑ n ∈ range (a * b), f n = ∑ q ∈ range a, ∑ i ∈ range b, f (q * b + i) := by
  induction a with
  | zero => simp
  | succ a ih => rw [Nat.succ_mul, sum_range_add, ih, sum_range_succ]

lemma sum_levels' (f : ℕ → ℕ → ℝ) : ∑ k ∈ range n, ∑ m ∈ range a, ∑ l ∈ range b, (if m + l = k then f m l else 0) =
    ∑ m ∈ range a, ∑ l ∈ range b, if m + l < n then f m l else 0 := by
  rw [sum_comm]; refine sum_same fun m _ => ?_; rw [sum_comm]; /-> m : ℕ;  x✝ : m < a  ⊢ (∑ y ∈ range b, ∑ x ∈ range n, if m + y = x then f m y else 0) = ∑ l ∈ range b, if m + l < n then f m l else 0 -/ simp

lemma sum_levels (f : ℕ → ℕ → ℝ) (h : a + b ≤ n + 1) :
    ∑ k ∈ range n, ∑ m ∈ range a, ∑ l ∈ range b, (if m + l = k then f m l else 0) = ∑ m ∈ range a, ∑ l ∈ range b, f m l := by
  rw [sum_levels']; /-> ⊢ (∑ m ∈ range a, ∑ l ∈ range b, if m + l < n then f m l else 0) = ∑ m ∈ range a, ∑ l ∈ range b, f m l -/ exact sum_same fun _ _ => sum_same fun _ _ => if_pos (by omega)

lemma sum_share (f : ℕ → ℝ) (n : ℕ) : ∑ p ∈ range 8, ∑ j ∈ range (share n p), f (4 * j + p % 4) = ∑ i ∈ range n, f i := by
  rw [sum_sigma']
  --> ⊢ ∑ x ∈ (range 8).sigma fun p => range (share n p), f (4 * x.snd + x.fst % 4) = ∑ i ∈ range n, f i
  refine sum_nbij' (fun x => 4 * x.2 + x.1 % 4) (fun i => ⟨i % 4 + 4, i / 4⟩) ?_ ?_ ?_ ?_ fun _ _ => rfl
  --> ⊢ ∀ a ∈ (range 8).sigma fun p => range (share n p), 4 * a.snd + a.fst % 4 ∈ range n
  · rintro ⟨p, j⟩; simp only [mem_sigma, mem_range, share]; /-> p j : ℕ  ⊢ (p < 8 ∧ j < if p < 4 then 0 else (n + 7 - p) / 4) → 4 * j + p % 4 < n -/ split_ifs <;> omega
  --> ⊢ ∀ a ∈ range n, ⟨a % 4 + 4, a / 4⟩ ∈ (range 8).sigma fun p => range (share n p)
  · intro i; simp only [mem_sigma, mem_range, share]; /-> i : ℕ  ⊢ i < n → i % 4 + 4 < 8 ∧ i / 4 < if i % 4 + 4 < 4 then 0 else (n + 7 - (i % 4 + 4)) / 4 -/ split_ifs <;> omega
  --> ⊢ ∀ a ∈ …, ⟨(4 * a.snd + a.fst % 4) % 4 + 4, (4 * a.snd + a.fst % 4) / 4⟩ = a
  · rintro ⟨p, j⟩; simp only [mem_sigma, mem_range, share, Sigma.mk.injEq, heq_eq_eq]; /-> p j : ℕ  ⊢ (p < 8 ∧ j < if p < 4 then 0 else (n + 7 - p) / 4) → (4 * j + p % 4) % 4 + 4 = p ∧ (4 * j + p % 4) / 4 = j -/ split_ifs <;> omega
  --> ⊢ ∀ a ∈ range n, 4 * ⟨a % 4 + 4, a / 4⟩.snd + ⟨a % 4 + 4, a / 4⟩.fst % 4 = a
  · intro i _; dsimp only; /-> i : ℕ;  a✝ : i ∈ range n  ⊢ 4 * (i / 4) + (i % 4 + 4) % 4 = i -/ omega

lemma sum_chunks (f : ℕ → ℝ) (n b m : ℕ) (h : n ≤ b * m) :
    ∑ q ∈ range m, ∑ j ∈ range (min b (n - b * q)), f (b * q + j) = ∑ i ∈ range n, f i := by
  conv_rhs => rw [← min_eq_left h]
  --> ⊢ ∑ q ∈ range m, ∑ j ∈ range (min b (n - b * q)), f (b * q + j) = ∑ i ∈ range (min n (b * m)), f i
  clear h
  induction m with
  --> ⊢ ∑ q ∈ range 0, ∑ j ∈ range (min b (n - b * q)), f (b * q + j) = ∑ i ∈ range (min n (b * 0)), f i
  | zero => simp
  | succ m ih =>
    --> ih : ∑ q ∈ range m, ∑ j ∈ range (min b (n - b * q)), f (b * q + j) = ∑ i ∈ range (min n (b * m)), f i
    --> ⊢ ∑ q ∈ range (m + 1), ∑ j ∈ range (min b (n - b * q)), f (b * q + j) = ∑ i ∈ range (min n (b * (m + 1))), f i
    rw [sum_range_succ, ih, mul_add_one]
    --> ⊢ ∑ i ∈ range (min n (b * m)), f i + ∑ j ∈ range (min b (n - b * m)), f (b * m + j) = ∑ i ∈ range (min n (b * m + b)), f i
    rcases le_total n (b * m) with h | h
    · simp [h, h.trans (Nat.le_add_right _ _)]
    --> h : b * m ≤ n
    · rw [min_eq_right h, ← sum_range_add]; congr 2; /-> ⊢ b * m + min b (n - b * m) = min n (b * m + b) -/ omega

lemma sum_serial (f : ℕ → ℝ) (n : ℕ) : ∑ q ∈ range ((n + 48) / 49), ∑ p ∈ range ((min 49 (n - 49 * q) + 6) / 7),
    ∑ j ∈ range (min 7 (min 49 (n - 49 * q) - 7 * p)), f (49 * q + (7 * p + j)) = ∑ i ∈ range n, f i :=
  (sum_same fun q _ => sum_chunks (fun i => f (49 * q + i)) _ 7 _ (by omega)).trans (sum_chunks f n 49 _ (by omega))

lemma div_mod {i : ℕ} (h : i < b) (q : ℕ) : (q * b + i) / b = q ∧ (q * b + i) % b = i :=
  (Nat.div_mod_unique (by omega)).2 ⟨by ring, h⟩

end Sums

def ev (n : ℕ) (f : ℕ → ℝ) (t : ℝ) : ℝ := ∑ i ∈ range n, f i * t ^ i

@[fun_prop] lemma ev_smooth (n : ℕ) (f : ℕ → ℝ) : ContDiff ℝ ∞ (ev n f) := by unfold ev; /-> ⊢ ContDiff ℝ ∞ fun t => ∑ i ∈ range n, f i * t ^ i -/ fun_prop

lemma ev_le (n : ℕ) (f : ℕ → ℝ) {t w : ℝ} (ht : |t| ≤ 1) (hw : |t| ≤ w) (h0 : f 0 = 0 ∨ 1 ≤ w) :
    |ev n f t| ≤ (∑ i ∈ range n, |f i|) * w := by
  rw [sum_mul]; refine abs_sum_le fun i _ => ?_
  --> i : ℕ;  x✝ : i < n  ⊢ |f i * t ^ i| ≤ |f i| * w
  rcases i with _ | i
  --> x✝ : 0 < n  ⊢ |f 0 * t ^ 0| ≤ |f 0| * w
  · rcases h0 with h | h
    --> h : f 0 = 0
    · simp [h]
    --> h : 1 ≤ w
    · exact abs_mul_le le_rfl (by simpa)
  --> x✝ : i + 1 < n  ⊢ |f (i + 1) * t ^ (i + 1)| ≤ |f (i + 1)| * w
  · exact abs_mul_le le_rfl (by rw [abs_pow]; /-> ⊢ |t| ^ (i + 1) ≤ w -/ exact (pow_le_of_le_one (abs_nonneg _) ht (by omega)).trans hw)

lemma ev_le_one (n : ℕ) (f : ℕ → ℝ) {t : ℝ} (ht : |t| ≤ 1) : |ev n f t| ≤ ∑ i ∈ range n, |f i| :=
  (ev_le n f ht ht (.inr le_rfl)).trans_eq (mul_one _)

lemma ev_has {n : ℕ} {f : ℕ → ℝ} (h : f n = 0) (t : ℝ) :
    HasDerivAt (ev n f) (ev n (fun i => (i + 1) * f (i + 1)) t) t := by
  refine (HasDerivAt.fun_sum fun i _ => (hasDerivAt_pow i t).const_mul (f i)).congr_deriv ?_
  --> ⊢ ∑ i ∈ range n, f i * (↑i * t ^ (i - 1)) = ev n (fun i => (↑i + 1) * f (i + 1)) t
  have := sum_range_succ' (fun i => f i * (i * t ^ (i - 1))) n
  --> this : ∑ k ∈ range (n + 1), f k * (↑k * t ^ (k - 1)) = ∑ k ∈ range n, f (k + 1) * (↑(k + 1) * t ^ (k + 1 - 1)) + f 0 * (↑0 * t ^ (0 - 1))
  rw [sum_range_succ, h, zero_mul, add_zero] at this
  --> this : ∑ x ∈ range n, f x * (↑x * t ^ (x - 1)) = …
  rw [this]; simp only [Nat.cast_zero, zero_mul, mul_zero, add_zero]
  --> ⊢ ∑ k ∈ range n, f (k + 1) * (↑(k + 1) * t ^ (k + 1 - 1)) = ev n (fun i => (↑i + 1) * f (i + 1)) t
  exact sum_same fun i _ => by simp; /-> i : ℕ;  x✝ : i < n  ⊢ f (i + 1) * ((↑i + 1) * t ^ i) = (↑i + 1) * f (i + 1) * t ^ i -/ ring

lemma ev_add (a b : ℕ) (f : ℕ → ℝ) (t : ℝ) : ev (a + b) f t = ev a f t + t ^ a * ev b (fun n => f (n + a)) t := by
  simp only [ev, sum_range_add, mul_sum]; congr 1; /-> ⊢ ∑ x ∈ range b, f (a + x) * t ^ (a + x) = ∑ i ∈ range b, t ^ a * (f (i + a) * t ^ i) -/ exact sum_same fun i _ => by rw [add_comm a i]; /-> i : ℕ;  x✝ : i < b  ⊢ f (i + a) * t ^ (i + a) = t ^ a * (f (i + a) * t ^ i) -/ ring

/-- `f` lists the coefficients of the polynomial `F`, whose degree is below `n`. -/
structure Poly (n : ℕ) (f : ℕ → ℝ) (F : ℝ → ℝ) : Prop where
  zero : ∀ i, n ≤ i → f i = 0
  has : ∀ t, HasSum (fun i => f i * t ^ i) (F t)

namespace Poly
variable {n m : ℕ} {f f' : ℕ → ℝ} {F G : ℝ → ℝ}
lemma of (h : ∀ i, n ≤ i → f i = 0) : Poly n f (ev n f) :=
  ⟨h, fun _ => hasSum_sum_of_ne_finset_zero fun i hi => by rw [h i (by simpa using hi), zero_mul]⟩
lemma eq (p : Poly n f F) (h : n ≤ m) (t : ℝ) : ev m f t = F t :=
  ((of fun i hi => p.zero i (h.trans hi)).has t).unique (p.has t)
lemma cast (p : Poly n f F) (h : n ≤ m) (hf : ∀ i, f' i = f i) (hF : ∀ t, F t = G t) : Poly m f' G := by
  rw [funext hf, ← funext hF]; /-> ⊢ Poly m f F -/ exact ⟨fun i hi => p.zero i (h.trans hi), p.has⟩
lemma add (p : Poly n f F) (q : Poly m f' G) : Poly (max n m) (fun i => f i + f' i) fun t => F t + G t :=
  ⟨fun i hi => by rw [p.zero i (by omega), q.zero i (by omega), add_zero],
    fun t => by simpa only [add_mul] using (p.has t).add (q.has t)⟩
lemma sub (p : Poly n f F) (q : Poly m f' G) : Poly (max n m) (fun i => f i - f' i) fun t => F t - G t :=
  ⟨fun i hi => by rw [p.zero i (by omega), q.zero i (by omega), sub_zero],
    fun t => by simpa only [sub_mul] using (p.has t).sub (q.has t)⟩
lemma smul (p : Poly n f F) (c : ℝ) : Poly n (fun i => c * f i) fun t => c * F t :=
  ⟨fun i hi => by rw [p.zero i hi, mul_zero], fun t => by simpa only [mul_assoc] using (p.has t).mul_left c⟩
lemma sum {f : ℕ → ℕ → ℝ} {F : ℕ → ℝ → ℝ} (k : ℕ) (p : ∀ l < k, Poly n (f l) (F l)) :
    Poly n (fun i => ∑ l ∈ range k, f l i) fun t => ∑ l ∈ range k, F l t :=
  ⟨fun i hi => sum_eq_zero fun l hl => (p l (mem_range.1 hl)).zero i hi,
    fun t => by simpa only [sum_mul] using hasSum_sum fun l hl => (p l (mem_range.1 hl)).has t⟩
lemma shift (p : Poly n f F) (j : ℕ) : Poly (n + j) (fun i => if i < j then 0 else f (i - j)) fun t => t ^ j * F t := by
  refine (of (n := j + n) fun i hi => ?_).cast (by omega) (fun _ => rfl) fun t => ?_
  --> i : ℕ;  hi : j + n ≤ i  ⊢ (if i < j then 0 else f (i - j)) = 0
  · simp [p.zero (i - j) (by omega)]
  --> t : ℝ  ⊢ ev (j + n) (fun x => if x < j then 0 else f (x - j)) t = t ^ j * F t
  · rw [ev_add, ← p.eq le_rfl, ev, sum_eq_zero fun i hi => by simp [mem_range.1 hi]]; /-> ⊢ 0 + t ^ j * ev n (fun n => if n + j < j then 0 else f (n + j - j)) t = t ^ j * ev n f t -/ simp
lemma mul (p : Poly n f F) (a : ℕ → ℝ) (d : ℕ) :
    Poly (n + d) (fun i => ∑ j ∈ range (d + 1), if i < j then 0 else a j * f (i - j)) fun t => ev (d + 1) a t * F t :=
  (sum (d + 1) fun j hj => ((p.smul (a j)).shift j).cast (m := n + d) (by omega) (fun _ => rfl) fun _ => rfl).cast le_rfl
    (fun _ => rfl) fun t => by rw [ev, sum_mul]; /-> ⊢ ∑ l ∈ range (d + 1), t ^ l * (a l * F t) = ∑ i ∈ range (d + 1), a i * t ^ i * F t -/ exact sum_same fun _ _ => by ring
lemma conv (p : Poly n f F) (q : Poly m f' G) :
    Poly (n + m) (fun i => ∑ j ∈ range (i + 1), f (i - j) * f' j) fun t => F t * G t := by
  refine (p.mul f' m).cast le_rfl (fun i => ?_) fun t => by rw [q.eq (by omega), mul_comm]
  --> i : ℕ
  --> ⊢ ∑ j ∈ range (i + 1), f (i - j) * f' j = ∑ j ∈ range (m + 1), if i < j then 0 else f' j * f (i - j)
  rw [← sum_below (by omega : i + 1 ≤ i + m + 1), sum_extend (by omega : m + 1 ≤ i + m + 1) fun j hj => by simp [q.zero j (by omega)]]
  --> ⊢ (∑ n ∈ range (m + 1), if n < i + 1 then f (i - n) * f' n else 0) = …
  exact sum_same fun j _ => by split_ifs <;> first | omega | ring
end Poly

def X (s : ℕ) (t : ℝ) : ℝ := mid s + half s * t
def Y (s : ℕ) (t : ℝ) : ℝ := 1 - bend s * t

lemma xy_poly (s p q : ℕ) : Poly (p + q + 1) (xy s p q) fun t => X s t ^ p * Y s t ^ q := by
  have bin : ∀ (a b : ℝ) (p : ℕ), Poly (p + 1) (fun i => p.choose i * a ^ (p - i) * b ^ i) fun t => (a + b * t) ^ p :=
    fun a b p => (Poly.of fun i hi => by simp [Nat.choose_eq_zero_of_lt hi]).cast le_rfl (fun _ => rfl) fun t => by
      --> a b t : ℝ  ⊢ ev (p + 1) (fun x => ↑(p.choose x) * a ^ (p - x) * b ^ x) t = (a + b * t) ^ p
      rw [add_comm a, add_pow]; /-> ⊢ … = ∑ m ∈ range (p + 1), (b * t) ^ m * a ^ (p - m) * ↑(p.choose m) -/ exact sum_same fun _ _ => by ring
  refine ⟨fun j hj => sum_eq_zero fun i _ => ?_, (((bin 1 (-bend s) q).conv (bin (mid s) (half s) p)).cast le_rfl
    (fun j => sum_same fun _ _ => by ring) fun t => by simp only [X, Y]; ring).has⟩
  --> j : ℕ;  hj : p + q + 1 ≤ j;  i : ℕ;  x✝ : i ∈ range (j + 1)
  --> ⊢ ↑(p.choose i) * mid s ^ (p - i) * half s ^ i * ↑(q.choose (j - i)) * (-bend s) ^ (j - i) = 0
  rcases (by omega : p < i ∨ q < j - i) with h | h <;> simp [Nat.choose_eq_zero_of_lt h]

lemma Poly.xy {n : ℕ} {f : ℕ → ℝ} {F : ℝ → ℝ} (h : Poly n f F) (s p q : ℕ) :
    Poly (n + (p + q)) (fun i => ∑ j ∈ range (p + q + 1), if i < j then 0 else xy s p q j * f (i - j))
      fun t => X s t ^ p * Y s t ^ q * F t :=
  (h.mul (Numerics.xy s p q) (p + q)).cast le_rfl (fun _ => rfl) fun t => by rw [(xy_poly s p q).eq le_rfl]

lemma params : 0 < mN ∧ 0 < cN ∧ 0 < den ∧ 0 < sN ∧ 0 < sD ∧ pionMass = mN / den ∧ cutoff = cN / den ∧ strength ≤ sN / sD := by
  norm_num [mN, cN, den, sN, sD, pionMass, cutoff, strength]

lemma A_pos : 0 < A := by obtain ⟨_, _, _, _, _, -⟩ := params; unfold A; /-> left✝⁴ : 0 < mN;  left✝³ : 0 < cN;  left✝² : 0 < den;  left✝¹ : 0 < sN;  left✝ : 0 < sD  ⊢ 0 < 4147 * mN ^ 3 * sD -/ positivity
lemma owt_pos (k : ℕ) : 0 < owt k := by unfold owt; /-> ⊢ 0 < 0.5 ^ k -/ positivity

/-- The variable `t` of piece `s`, extended smoothly to negative `r`. -/
def tt (s : ℕ) (r : ℝ) : ℝ :=
  (r - mid s) / (half s + bend s * r * Real.smoothTransition (1 + bend s * r / half s))

def u0 (s c : ℕ) (t : ℝ) : ℝ := ∑ l ∈ range (nl + 1), ev (N s) (u s c l) t
def u1 (s c : ℕ) (t : ℝ) : ℝ := ∑ l ∈ range (nl + 1), ev (N s) (du s c l) t
def u2 (s c : ℕ) (t : ℝ) : ℝ := ∑ l ∈ range (nl + 1), ev (N s) (ddu s c l) t
def piece (s c : ℕ) (r : ℝ) : ℝ := u0 s c (tt s r)
def G (s k : ℕ) (t : ℝ) : ℝ := ∑ l ∈ range nl, ev (M s) (g s k l) t

lemma u_poly (s c l : ℕ) : Poly (N s) (u s c l) (ev (N s) (u s c l)) := .of fun _ h => if_neg (by omega)
lemma du_poly (s c l : ℕ) : Poly (N s) (du s c l) (ev (N s) (du s c l)) :=
  .of fun i h => by rw [du, (u_poly s c l).zero _ (by omega), mul_zero]
lemma ddu_poly (s c l : ℕ) : Poly (N s) (ddu s c l) (ev (N s) (ddu s c l)) :=
  .of fun i h => by rw [ddu, (du_poly s c l).zero _ (by omega), mul_zero]
lemma g_poly (s k l : ℕ) : Poly (M s) (g s k l) (ev (M s) (g s k l)) := .of fun _ h => if_neg (by omega)

lemma u0_has (s c : ℕ) (t : ℝ) : HasDerivAt (u0 s c) (u1 s c t) t :=
  HasDerivAt.fun_sum fun l _ => ev_has ((u_poly s c l).zero _ le_rfl) t
lemma u1_has (s c : ℕ) (t : ℝ) : HasDerivAt (u1 s c) (u2 s c t) t :=
  HasDerivAt.fun_sum fun l _ => ev_has ((du_poly s c l).zero _ le_rfl) t
lemma X_has (s : ℕ) (t : ℝ) : HasDerivAt (X s) (half s) t :=
  (((hasDerivAt_id' t).const_mul (half s)).const_add (mid s)).congr_deriv (by ring)
lemma Y_has (s : ℕ) (t : ℝ) : HasDerivAt (Y s) (-bend s) t :=
  (((hasDerivAt_id' t).const_mul (bend s)).const_sub 1).congr_deriv (by ring)

def pot (s c : ℕ) (t g0 g1 g2 : ℝ) : ℝ :=
  -100 * sN * den * J s ^ 2 * (mN ^ 2 * X s t ^ 2 * Y s t * (g0 - g1) +
    tau c * (mN ^ 2 * X s t ^ 2 * Y s t + 3 * mN * den * X s t * Y s t ^ 2 + 3 * den ^ 2 * Y s t ^ 3) * (g0 - 2 * g1 + g2))

lemma V_poly (s c l : ℕ) : Poly (M s + 3) (V s c l) fun t =>
    pot s c t (ev (M s) (g s 0 l) t) (ev (M s) (g s 1 l) t) (ev (M s) (g s 2 l) t) := by
  have p := (((g_poly s 0 l).sub ((g_poly s 1 l).smul 2)).add (g_poly s 2 l)).smul (tau c)
  --> p : Poly (max (max (M s) (M s)) (M s)) (fun i => tau c * (g s 0 l i - 2 * g s 1 l i + g s 2 l i)) fun t => tau c * (ev (M s) (g s 0 l) t - 2 * ev (M s) (g s 1 l) t + ev (M s) (g s 2 l) t)
  exact ((((((((g_poly s 0 l).sub (g_poly s 1 l)).add p).xy s 2 1).smul (mN * mN)).add ((p.xy s 1 2).smul (3 * mN * den))).add
    ((p.xy s 0 3).smul (3 * den * den))).smul (-100 * sN * den * J s ^ 2)).cast (by omega) (fun _ => rfl)
    fun t => by simp only [pot]; /-> t : ℝ  ⊢ (long) -/ ring

lemma W_eq (s c l n : ℕ) : W s c l n = V s c l (n + sh s) := by
  unfold W; split_ifs; /-> h✝ : n < M s + 3  ⊢ V s c l (n + sh s) = V s c l (n + sh s) -/ exacts [rfl, ((V_poly s c l).zero _ (by omega)).symm]

lemma W_poly (s c l : ℕ) : Poly (M s + 3) (W s c l) (ev (M s + 3) (W s c l)) := .of fun _ h => if_neg (by omega)

set_option hygiene false in
/-- Names the assertions of `numerics.py`. -/
macro "facts" : tactic => `(tactic|
  obtain ⟨fToom, fFirst, fGeo, fExp, fExpJump, fError, fJump, fCone, fReg, fTop, fSlot, fRadix, fBalance, fBig, fSmall, -⟩ := id hF)

section Link
variable (hF : Facts) {s : ℕ}
include hF

lemma geo (hs : s ≤ S) : 0 < half s ∧ 0 ≤ bend s ∧ 0 < 1 - bend s ∧ 0 ≤ edge s ∧ 0 < J s ∧
    X s (start s) = edge s * Y s (start s) ∧ (s ≠ 0 → half 0 ≤ edge s) := by
  facts
  --> fToom : 0 < B ∧ (∀ v < 25, 0 < scale v) ∧ ∀ e < most, ∀ v < 25, nodes v ≤ e ∨ ∀ m < nodes v, ∑ x ∈ range (nodes v), pw v x e * lagrange v x m = if m = e then scale v else 0
  --> fFirst : 0 < S ∧ 0 < nl ∧ N S = 0 ∧ edge 0 = 0 ∧ mid 0 = 0 ∧ bend 0 = 0 ∧ 0 < sh 0 ∧ 0 < half 0 ∧ (∀ k < 3, ∑ l ∈ range nl, g 0 k l 0 = 1) ∧ (∀ c < 2, residual 0 c 0 = 0 ∧ ∑ l ∈ range nl, V 0 c l 0 = 0) ∧ ∑ l ∈ range (nl + 1), (u 0 0 l 0 - u 0 1 l 0) = 0
  --> fGeo : ∀ s < S, 0 < half (s + 1) ∧ 0 ≤ bend (s + 1) ∧ bend (s + 1) < 1 ∧ edge (s + 1) * (1 - bend s) = mid s + half s ∧ edge (s + 1) * (1 + bend (s + 1)) = mid (s + 1) - half (s + 1) ∧ half 0 ≤ edge (s + 1) ∧ lev s ≤ nl ∧ M s + 3 ≤ md s * B ∧ M s + 3 + N s ≤ nb s * B
  --> fExp : ∀ s < S, ∀ k < 3, ∑ n ∈ range (M s + 3), |gResidual s k n| ≤ den * J s * (1 - bend s) * eg s
  --> fExpJump : ∀ s < S - 1, ∀ k < 3, |∑ l ∈ range nl, (gAt s k l 1 - gAt (s + 1) k l (-1))| ≤ (eg (s + 1) - eg s) * edge (s + 1)
  --> fError : ∀ s < S, ∀ c < 2, error s c ≤ delta * Real.exp (kappa * edge s) ∧ ∑ l ∈ range (nl + 1), uNorm s c l ≤ 1
  --> fJump : (∀ s < S, ∀ c < 2, ∀ j < 3, |jump s c j| ≤ delta * kappa ^ j * Real.exp (kappa * edge (s + 1)) * (J s ^ j * J (s + 1) ^ j)) ∧ ∀ s < S - 1, ∀ c < 2, jump s c 0 = 0
  --> fCone : ∀ s < S, ∀ c < 2, ∀ i < if s = 0 then 513 else 1025, 2 / big + coneSlack s c ≤ ∑ n ∈ range 32, cone s c n * (1 - ↑i / 512) ^ n
  --> fReg : 0 < order ∧ regX 1 ≤ den ∧ ∀ i < registers, 0 ≤ regX i ∧ if i < 2 then regDefect i ≤ regErr i else factor i 0 < i ∧ factor i 1 < i ∧ regX i = regX (factor i 0) + regX (factor i 1) ∧ regDefect i + regErr (factor i 0) + (1 + regErr (factor i 0)) * regErr (factor i 1) ≤ regErr i
  --> fTop : ∀ s < S, ∀ f < 4, 4 ≤ K s ∧ (∀ i < 4, ceiling s f + |∑ l ∈ range nm, state s f (Q s f) i l| ≤ stateErr s f (Q s f) i) ∧ (Q s f = 0 ∨ ∀ j < 2, regOf (s + j) f < registers ∧ regX (regOf (s + j) f) = exponent (s + j) f)
  --> fSlot : ∀ s < S, ∀ f < 4, ∀ q < Q s f, slot (top s f - q) 0 = s ∧ slot (top s f - q) 1 = f ∧ slot (top s f - q) 2 = q ∧ 0 < divisor (top s f - q) ∧ ∀ i < 4, defect s f q i + ∑ j ∈ range 6, |transfer (top s f - q) i j| * stateErr s f (q + 1) j ≤ divisor (top s f - q) * stateErr s f q i
  --> fRadix : 2 * nl ≤ ne ∧ (∀ s < S, N s + 3 ≤ 1 * radix s 3 * radix s 2 * radix s 1 * radix s 0 ∧ ∀ i < 4, 0 < radix s i ∧ radix s i < 25) ∧ ∀ v < 25, ∀ x < v, ∀ m < 2 * v - 1, lagrange v (2 * v - 2 - x) m = if m % 2 = 0 then lagrange v x m else -lagrange v x m
  --> fBalance : |balance| / A + totalError S ≤ big ^ 5 * eps ^ 2 / 2 ∧ 100 * sN * den / A ≤ big ^ 2 ∧ |∑ l ∈ range ne, ((binding l - if l < nl then excess l else 0) - if l < 1 then kappa ^ 2 else 0)| ≤ delta
  --> fBig : 0 < sigma ∧ 2 * sigma ≤ kappa ∧ 100 ≤ big ∧ 100 * kappa ≤ big ∧ 100 * (U1 / mu) ≤ big ∧ 1 ≤ big * sigma ∧ 4 ≤ big * (kappa * sigma) ∧ edge S + 1 ≤ big ∧ Real.exp (sigma * (rOut + 2)) ≤ big ∧ |-depth + kappa ^ 2| ≤ kappa * sigma / 2 ∧ 2 ≤ rIn ∧ rIn ≤ rOut ∧ rOut + 2 < edge S
  --> fSmall : sN / sD / 41.47 * Real.exp (-mu * rIn) * (1 / (mu * rIn)) * (1 + 4 * 1 * (1 + 3 / (mu * rIn) + 3 / (mu * rIn) ^ 2)) + kappa / (rIn * (1 + rIn)) ≤ kappa * sigma / 2 ∧ big ^ 3 * eps ≤ Real.exp (-kappa * (rOut + 2)) ∧ Real.exp (-kappa * rOut) ≤ big ^ 4 * eps ∧ Real.exp (-kappa * (edge S - 2)) ≤ eps ∧ big ^ 20 * eps ^ 2 * Real.exp (kappa * rIn) ^ 2 ≤ gap
  obtain ⟨-, -, -, a, b, c, -, d, -⟩ := fFirst
  --> a : edge 0 = 0;  b : mid 0 = 0;  c : bend 0 = 0;  d : 0 < half 0
  rcases s with _ | s
  --> hs : 0 ≤ S
  --> ⊢ 0 < half 0 ∧ 0 ≤ bend 0 ∧ 0 < 1 - bend 0 ∧ 0 ≤ edge 0 ∧ 0 < J 0 ∧ X 0 (start 0) = edge 0 * Y 0 (start 0) ∧ (0 ≠ 0 → half 0 ≤ edge 0)
  · simp [a, b, c, d, J, X, start]
  --> hs : s + 1 ≤ S
  --> ⊢ 0 < half (s + 1) ∧ 0 ≤ bend (s + 1) ∧ 0 < 1 - bend (s + 1) ∧ 0 ≤ edge (s + 1) ∧ 0 < J (s + 1) ∧ X (s + 1) (start (s + 1)) = edge (s + 1) * Y (s + 1) (start (s + 1)) ∧ (s + 1 ≠ 0 → half 0 ≤ edge (s + 1))
  obtain ⟨a, b, c, -, e, f, -⟩ := fGeo s hs
  --> a : 0 < half (s + 1);  b : 0 ≤ bend (s + 1);  c : bend (s + 1) < 1
  --> e : edge (s + 1) * (1 + bend (s + 1)) = mid (s + 1) - half (s + 1);  f : half 0 ≤ edge (s + 1)
  have : 0 ≤ mid (s + 1) := by nlinarith only [a, b, d, e, f]
  refine ⟨a, b, sub_pos.2 c, d.le.trans f, by unfold J; positivity, ?_, fun _ => f⟩
  --> ⊢ X (s + 1) (start (s + 1)) = edge (s + 1) * Y (s + 1) (start (s + 1))
  simp only [X, Y, start, Nat.succ_ne_zero, if_false]; /-> ⊢ mid (s + 1) + half (s + 1) * -1 = edge (s + 1) * (1 - bend (s + 1) * -1) -/ linear_combination -e

lemma right_end (hs : s < S) : X s 1 = edge (s + 1) * Y s 1 := by
  facts; simp only [X, Y]; linear_combination -(fGeo s hs).2.2.2.1

omit hF in
lemma start_le (s : ℕ) : -1 ≤ start s ∧ start s ≤ 0 := by unfold start; /-> ⊢ (-1 ≤ if s = 0 then 0 else -1) ∧ (if s = 0 then 0 else -1) ≤ 0 -/ split_ifs <;> norm_num

lemma tt_smooth (hs : s ≤ S) : Smooth (tt s) := by
  have h := (geo hF hs).1
  --> h : 0 < half s
  refine ContDiff.div (by fun_prop) (contDiff_const.add (ContDiff.mul (by fun_prop)
    (Real.smoothTransition.contDiff.comp (by fun_prop)))) fun r => ne_of_gt ?_
  --> r : ℝ  ⊢ 0 < half s + bend s * r * (1 + bend s * r / half s).smoothTransition
  obtain ⟨x, hx⟩ : ∃ x, bend s * r = x * half s := ⟨_, (div_mul_cancel₀ _ h.ne').symm⟩
  rw [hx, mul_div_cancel_right₀ _ h.ne']
  --> ⊢ 0 < half s + x * half s * (1 + x).smoothTransition
  rcases le_or_gt (1 + x) 0 with a | a
  --> a : 1 + x ≤ 0
  · simpa [Real.smoothTransition.zero_of_nonpos a]
  --> a : 0 < 1 + x
  have b := Real.smoothTransition.nonneg (1 + x); have c := Real.smoothTransition.le_one (1 + x)
  --> b : 0 ≤ (1 + x).smoothTransition;  c : (1 + x).smoothTransition ≤ 1
  have : 0 < 1 + x * Real.smoothTransition (1 + x) := by rcases le_total x 0 with d | d <;> nlinarith
  linarith [mul_pos h this]

lemma tt_eq (hs : s ≤ S) {r : ℝ} (hr : 0 ≤ r) : 0 < half s + bend s * r ∧ tt s r = (r - mid s) / (half s + bend s * r) := by
  obtain ⟨a, b, -⟩ := geo hF hs
  --> a : 0 < half s;  b : 0 ≤ bend s
  rw [tt, Real.smoothTransition.one_of_one_le (le_add_of_nonneg_right (by positivity)), mul_one]
  --> ⊢ 0 < half s + bend s * r ∧ (r - mid s) / (half s + bend s * r) = (r - mid s) / (half s + bend s * r)
  exact ⟨by positivity, rfl⟩

lemma tt_XY (hs : s ≤ S) {r : ℝ} (hr : 0 ≤ r) : 0 < Y s (tt s r) ∧ X s (tt s r) = r * Y s (tt s r) := by
  obtain ⟨a, b⟩ := tt_eq hF hs hr
  --> a : 0 < half s + bend s * r;  b : tt s r = (r - mid s) / (half s + bend s * r)
  rw [eq_div_iff a.ne'] at b
  --> b : tt s r * (half s + bend s * r) = r - mid s
  have := (geo hF hs).2.2.2.2.1
  --> this : 0 < J s
  simp only [X, Y, J] at *
  --> this : 0 < half s + bend s * mid s
  --> ⊢ 0 < 1 - bend s * tt s r ∧ mid s + half s * tt s r = r * (1 - bend s * tt s r)
  exact ⟨pos_of_mul_pos_left (by linear_combination this + bend s * b) a.le, by linear_combination b⟩

lemma tt_has (hs : s ≤ S) {r : ℝ} (hr : 0 < r) : HasDerivAt (tt s) (Y s (tt s r) ^ 2 / J s) r := by
  obtain ⟨a, b⟩ := tt_eq hF hs hr.le
  --> a : 0 < half s + bend s * r;  b : tt s r = (r - mid s) / (half s + bend s * r)
  have i := hasDerivAt_id' r
  --> i : HasDerivAt (fun x => x) 1 r
  refine (((i.sub_const (mid s)).fun_div ((i.const_mul (bend s)).const_add (half s)) a.ne').congr_of_eventuallyEq
    ((lt_mem_nhds hr).mono fun r h => (tt_eq hF hs h.le).2)).congr_deriv ?_
  --> ⊢ (1 * (half s + bend s * r) - (r - mid s) * (bend s * 1)) / (half s + bend s * r) ^ 2 = Y s (tt s r) ^ 2 / J s
  rw [eq_div_iff (geo hF hs).2.2.2.2.1.ne', b, Y, J]; field_simp; /-> ⊢ (half s + bend s * r - bend s * (r - mid s)) * (half s + bend s * mid s) = (half s + bend s * r - bend s * (r - mid s)) ^ 2 -/ ring

lemma tt_left (hs : s ≤ S) : tt s (edge s) = start s := by
  obtain ⟨-, -, -, e, -, h, -⟩ := geo hF hs
  --> e : 0 ≤ edge s;  h : X s (start s) = edge s * Y s (start s)
  obtain ⟨a, b⟩ := tt_eq hF hs e
  --> a : 0 < half s + bend s * edge s;  b : tt s (edge s) = (edge s - mid s) / (half s + bend s * edge s)
  rw [b, div_eq_iff a.ne']; simp only [X, Y] at h; /-> h : mid s + half s * start s = edge s * (1 - bend s * start s)  ⊢ edge s - mid s = start s * (half s + bend s * edge s) -/ linarith

lemma tt_right (hs : s < S) : tt s (edge (s + 1)) = 1 := by
  obtain ⟨a, b⟩ := tt_eq hF hs.le (geo hF (s := s + 1) hs).2.2.2.1
  --> a : 0 < half s + bend s * edge (s + 1)
  --> b : tt s (edge (s + 1)) = (edge (s + 1) - mid s) / (half s + bend s * edge (s + 1))
  have h := right_end hF hs
  --> h : X s 1 = edge (s + 1) * Y s 1
  rw [b, div_eq_iff a.ne']; simp only [X, Y] at h; /-> h : mid s + half s * 1 = edge (s + 1) * (1 - bend s * 1)  ⊢ edge (s + 1) - mid s = 1 * (half s + bend s * edge (s + 1)) -/ linarith

lemma edge_le (hs : s < S) : edge s ≤ edge (s + 1) := by
  obtain ⟨a, b, c, e, -, h, -⟩ := geo hF hs.le
  --> a : 0 < half s;  b : 0 ≤ bend s;  c : 0 < 1 - bend s;  e : 0 ≤ edge s
  --> h : X s (start s) = edge s * Y s (start s)
  have r := right_end hF hs; simp only [X, Y] at h r
  --> h : mid s + half s * start s = edge s * (1 - bend s * start s)
  --> r : mid s + half s * 1 = edge (s + 1) * (1 - bend s * 1)
  have := mul_nonneg (add_nonneg a.le (mul_nonneg b e)) (by linarith [(start_le s).2] : 0 ≤ 1 - start s)
  --> this : 0 ≤ (half s + bend s * edge s) * (1 - start s)
  exact le_of_mul_le_mul_right (by linarith) c

lemma tt_mem (hs : s < S) {r : ℝ} (h1 : edge s ≤ r) (h2 : r ≤ edge (s + 1)) : start s ≤ tt s r ∧ |tt s r| ≤ 1 := by
  obtain ⟨-, b0, c, e, -, h, -⟩ := geo hF hs.le
  --> b0 : 0 ≤ bend s;  c : 0 < 1 - bend s;  e : 0 ≤ edge s;  h : X s (start s) = edge s * Y s (start s)
  obtain ⟨a, b⟩ := tt_eq hF hs.le (e.trans h1)
  --> a : 0 < half s + bend s * r;  b : tt s r = (r - mid s) / (half s + bend s * r)
  have r' := right_end hF hs; simp only [X, Y] at h r'
  --> h : mid s + half s * start s = edge s * (1 - bend s * start s)
  --> r' : mid s + half s * 1 = edge (s + 1) * (1 - bend s * 1)
  have p : 0 ≤ 1 - bend s * start s := by nlinarith [(start_le s).2]
  have : start s ≤ tt s r := by rw [b, le_div_iff₀ a]; /-> ⊢ start s * (half s + bend s * r) ≤ r - mid s -/ linarith [mul_le_mul_of_nonneg_right h1 p]
  exact ⟨this, abs_le.2 ⟨(start_le s).1.trans this, by rw [b, div_le_iff₀ a]; /-> ⊢ r - mid s ≤ 1 * (half s + bend s * r) -/ linarith [mul_le_mul_of_nonneg_right h2 c.le]⟩⟩

lemma Y_ge (hs : s ≤ S) {t : ℝ} (ht : |t| ≤ 1) : 1 - bend s ≤ Y s t := by
  unfold Y; /-> ⊢ 1 - bend s ≤ 1 - bend s * t -/ nlinarith [(geo hF hs).2.1, le_of_abs_le ht]

lemma piece_deriv (hs : s ≤ S) (c : ℕ) {r : ℝ} (hr : 0 < r) :
    deriv (piece s c) r = Y s (tt s r) ^ 2 * u1 s c (tt s r) / J s ∧
    deriv (deriv (piece s c)) r = (Y s (tt s r) ^ 4 * u2 s c (tt s r) - 2 * bend s * Y s (tt s r) ^ 3 * u1 s c (tt s r)) / J s ^ 2 := by
  have d : ∀ r, 0 < r → deriv (piece s c) r = Y s (tt s r) ^ 2 * u1 s c (tt s r) / J s := fun r hr =>
    ((u0_has s c _).comp r (tt_has hF hs hr)).deriv.trans (by ring)
  refine ⟨d r hr, ((((((Y_has s _).fun_pow 2).fun_mul (u1_has s c _)).div_const (J s)).comp r (tt_has hF hs hr)).congr_of_eventuallyEq
    ((lt_mem_nhds hr).mono d)).deriv.trans ?_⟩
  --> ⊢ (↑2 * Y s (tt s r) ^ (2 - 1) * -bend s * u1 s c (tt s r) + Y s (tt s r) ^ 2 * u2 s c (tt s r)) / J s * (Y s (tt s r) ^ 2 / J s) = …
  norm_num; /-> ⊢ (-(2 * Y s (tt s r) * bend s * u1 s c (tt s r)) + Y s (tt s r) ^ 2 * u2 s c (tt s r)) / J s * (Y s (tt s r) ^ 2 / J s) = … -/ ring

lemma exp_error (hs : s < S) {k : ℕ} (hk : k < 3) {r : ℝ} (h1 : edge s ≤ r) (h2 : r ≤ edge (s + 1)) :
    |G s k (tt s r) - Real.exp (-((mN * r + k * cN * r ^ 2) / den))| ≤ eg s * r := by
  obtain ⟨m0, c0, d0, -⟩ := params
  --> m0 : 0 < mN;  c0 : 0 < cN;  d0 : 0 < den
  have conv : ∀ a b x : ℝ, |a - Real.exp (-x)| ≤ b ↔ |a * Real.exp x - 1| ≤ b * Real.exp x := fun a b x => by
    --> a b x : ℝ  ⊢ |a - Real.exp (-x)| ≤ b ↔ |a * Real.exp x - 1| ≤ b * Real.exp x
    rw [← mul_le_mul_iff_left₀ (Real.exp_pos x), ← abs_of_pos (Real.exp_pos x), ← abs_mul, abs_of_pos (Real.exp_pos x),
      sub_mul, ← Real.exp_add]; /-> ⊢ |a * Real.exp x - Real.exp (-x + x)| ≤ b * Real.exp x ↔ |a * Real.exp x - 1| ≤ b * Real.exp x -/ simp
  induction s using Nat.strong_induction_on generalizing r with | _ s ih =>
  --> ih : ∀ m < s, m < S → ∀ {r : ℝ}, edge m ≤ r → r ≤ edge (m + 1) → |G m k (tt m r) - Real.exp (-((mN * r + ↑k * cN * r ^ 2) / den))| ≤ eg m * r
  have left : |G s k (tt s (edge s)) - Real.exp (-((mN * edge s + k * cN * edge s ^ 2) / den))| ≤ eg s * edge s := by
    facts
    --> fToom : 0 < B ∧ (∀ v < 25, 0 < scale v) ∧ ∀ e < most, ∀ v < 25, nodes v ≤ e ∨ ∀ m < nodes v, ∑ x ∈ range (nodes v), pw v x e * lagrange v x m = if m = e then scale v else 0
    --> fFirst : 0 < S ∧ 0 < nl ∧ N S = 0 ∧ edge 0 = 0 ∧ mid 0 = 0 ∧ bend 0 = 0 ∧ 0 < sh 0 ∧ 0 < half 0 ∧ (∀ k < 3, ∑ l ∈ range nl, g 0 k l 0 = 1) ∧ (∀ c < 2, residual 0 c 0 = 0 ∧ ∑ l ∈ range nl, V 0 c l 0 = 0) ∧ ∑ l ∈ range (nl + 1), (u 0 0 l 0 - u 0 1 l 0) = 0
    --> fGeo : ∀ s < S, 0 < half (s + 1) ∧ 0 ≤ bend (s + 1) ∧ bend (s + 1) < 1 ∧ edge (s + 1) * (1 - bend s) = mid s + half s ∧ edge (s + 1) * (1 + bend (s + 1)) = mid (s + 1) - half (s + 1) ∧ half 0 ≤ edge (s + 1) ∧ lev s ≤ nl ∧ M s + 3 ≤ md s * B ∧ M s + 3 + N s ≤ nb s * B
    --> fExp : ∀ s < S, ∀ k < 3, ∑ n ∈ range (M s + 3), |gResidual s k n| ≤ den * J s * (1 - bend s) * eg s
    --> fExpJump : ∀ s < S - 1, ∀ k < 3, |∑ l ∈ range nl, (gAt s k l 1 - gAt (s + 1) k l (-1))| ≤ (eg (s + 1) - eg s) * edge (s + 1)
    --> fError : ∀ s < S, ∀ c < 2, error s c ≤ delta * Real.exp (kappa * edge s) ∧ ∑ l ∈ range (nl + 1), uNorm s c l ≤ 1
    --> fJump : (∀ s < S, ∀ c < 2, ∀ j < 3, |jump s c j| ≤ delta * kappa ^ j * Real.exp (kappa * edge (s + 1)) * (J s ^ j * J (s + 1) ^ j)) ∧ ∀ s < S - 1, ∀ c < 2, jump s c 0 = 0
    --> fCone : ∀ s < S, ∀ c < 2, ∀ i < if s = 0 then 513 else 1025, 2 / big + coneSlack s c ≤ ∑ n ∈ range 32, cone s c n * (1 - ↑i / 512) ^ n
    --> fReg : 0 < order ∧ regX 1 ≤ den ∧ ∀ i < registers, 0 ≤ regX i ∧ if i < 2 then regDefect i ≤ regErr i else factor i 0 < i ∧ factor i 1 < i ∧ regX i = regX (factor i 0) + regX (factor i 1) ∧ regDefect i + regErr (factor i 0) + (1 + regErr (factor i 0)) * regErr (factor i 1) ≤ regErr i
    --> fTop : ∀ s < S, ∀ f < 4, 4 ≤ K s ∧ (∀ i < 4, ceiling s f + |∑ l ∈ range nm, state s f (Q s f) i l| ≤ stateErr s f (Q s f) i) ∧ (Q s f = 0 ∨ ∀ j < 2, regOf (s + j) f < registers ∧ regX (regOf (s + j) f) = exponent (s + j) f)
    --> fSlot : ∀ s < S, ∀ f < 4, ∀ q < Q s f, slot (top s f - q) 0 = s ∧ slot (top s f - q) 1 = f ∧ slot (top s f - q) 2 = q ∧ 0 < divisor (top s f - q) ∧ ∀ i < 4, defect s f q i + ∑ j ∈ range 6, |transfer (top s f - q) i j| * stateErr s f (q + 1) j ≤ divisor (top s f - q) * stateErr s f q i
    --> fRadix : 2 * nl ≤ ne ∧ (∀ s < S, N s + 3 ≤ 1 * radix s 3 * radix s 2 * radix s 1 * radix s 0 ∧ ∀ i < 4, 0 < radix s i ∧ radix s i < 25) ∧ ∀ v < 25, ∀ x < v, ∀ m < 2 * v - 1, lagrange v (2 * v - 2 - x) m = if m % 2 = 0 then lagrange v x m else -lagrange v x m
    --> fBalance : |balance| / A + totalError S ≤ big ^ 5 * eps ^ 2 / 2 ∧ 100 * sN * den / A ≤ big ^ 2 ∧ |∑ l ∈ range ne, ((binding l - if l < nl then excess l else 0) - if l < 1 then kappa ^ 2 else 0)| ≤ delta
    --> fBig : 0 < sigma ∧ 2 * sigma ≤ kappa ∧ 100 ≤ big ∧ 100 * kappa ≤ big ∧ 100 * (U1 / mu) ≤ big ∧ 1 ≤ big * sigma ∧ 4 ≤ big * (kappa * sigma) ∧ edge S + 1 ≤ big ∧ Real.exp (sigma * (rOut + 2)) ≤ big ∧ |-depth + kappa ^ 2| ≤ kappa * sigma / 2 ∧ 2 ≤ rIn ∧ rIn ≤ rOut ∧ rOut + 2 < edge S
    --> fSmall : sN / sD / 41.47 * Real.exp (-mu * rIn) * (1 / (mu * rIn)) * (1 + 4 * 1 * (1 + 3 / (mu * rIn) + 3 / (mu * rIn) ^ 2)) + kappa / (rIn * (1 + rIn)) ≤ kappa * sigma / 2 ∧ big ^ 3 * eps ≤ Real.exp (-kappa * (rOut + 2)) ∧ Real.exp (-kappa * rOut) ≤ big ^ 4 * eps ∧ Real.exp (-kappa * (edge S - 2)) ≤ eps ∧ big ^ 20 * eps ^ 2 * Real.exp (kappa * rIn) ^ 2 ≤ gap
    rw [tt_left hF hs.le]
    --> ⊢ |G s k (start s) - Real.exp (-((mN * edge s + ↑k * cN * edge s ^ 2) / den))| ≤ eg s * edge s
    rcases s with _ | s
    --> ih : ∀ m < 0, m < S → ∀ {r : ℝ}, edge m ≤ r → r ≤ edge (m + 1) → |G m k (tt m r) - Real.exp (-((mN * r + ↑k * cN * r ^ 2) / den))| ≤ eg m * r
    --> hs : 0 < S;  h1 : edge 0 ≤ r;  h2 : r ≤ edge (0 + 1)
    --> ⊢ |G 0 k (start 0) - Real.exp (-((mN * edge 0 + ↑k * cN * edge 0 ^ 2) / den))| ≤ eg 0 * edge 0
    · obtain ⟨-, -, -, a, -, -, -, -, b, -⟩ := fFirst
      --> a : edge 0 = 0;  b : ∀ k < 3, ∑ l ∈ range nl, g 0 k l 0 = 1
      have : ∀ l, ev (M 0) (g 0 k l) 0 = g 0 k l 0 := fun l => by
        --> l : ℕ  ⊢ ev (M 0) (g 0 k l) 0 = g 0 k l 0
        rw [← (g_poly 0 k l).eq (Nat.le_succ _), ev, sum_range_succ']; /-> ⊢ ∑ k_1 ∈ range (M 0), g 0 k l (k_1 + 1) * 0 ^ (k_1 + 1) + g 0 k l 0 * 0 ^ 0 = g 0 k l 0 -/ simp
      simp [a, G, start, this, b k hk]
    --> ih : ∀ m < s + 1, …;  hs : s + 1 < S;  h1 : edge (s + 1) ≤ r;  h2 : r ≤ edge (s + 1 + 1)
    --> ⊢ |G (s + 1) k (start (s + 1)) - Real.exp (-((mN * edge (s + 1) + ↑k * cN * edge (s + 1) ^ 2) / den))| ≤ eg (s + 1) * edge (s + 1)
    have := ih s (by omega) (by omega) (edge_le hF (by omega)) le_rfl
    --> this : |G s k (tt s (edge (s + 1))) - Real.exp (-((mN * edge (s + 1) + ↑k * cN * edge (s + 1) ^ 2) / den))| ≤ eg s * edge (s + 1)
    rw [tt_right hF (by omega)] at this
    --> this : |G s k 1 - Real.exp (-((mN * edge (s + 1) + ↑k * cN * edge (s + 1) ^ 2) / den))| ≤ eg s * edge (s + 1)
    refine le_of_eq_of_le ?_ ((abs_sub_le' this (fExpJump s (by omega) k hk)).trans_eq (by ring))
    --> ⊢ … = |G s k 1 - Real.exp (-((mN * edge (s + 1) + ↑k * cN * edge (s + 1) ^ 2) / den)) - ∑ l ∈ range nl, (gAt s k l 1 - gAt (s + 1) k l (-1))|
    congr 1; simp only [G, gAt, ev, start, Nat.succ_ne_zero, if_false, sum_sub_distrib]; /-> ⊢ ∑ l ∈ range nl, ∑ x ∈ range (M (s + 1)), g (s + 1) k l x * (-1) ^ x - … = ∑ l ∈ range nl, ∑ i ∈ range (M s), g s k l i * 1 ^ i - … - (∑ l ∈ range nl, ∑ i ∈ range (M s), g s k l i * 1 ^ i - ∑ l ∈ range nl, ∑ x ∈ range (M (s + 1)), g (s + 1) k l x * (-1) ^ x) -/ ring
  obtain ⟨-, -, b1, e0, J0, -⟩ := geo hF hs.le
  --> b1 : 0 < 1 - bend s;  e0 : 0 ≤ edge s;  J0 : 0 < J s
  have dE := fun r : ℝ => ((((hasDerivAt_id' r).const_mul mN).fun_add ((hasDerivAt_pow 2 r).const_mul (k * cN))).div_const den).exp
  --> dE : ∀ (r : ℝ), HasDerivAt (fun x => Real.exp ((mN * x + ↑k * cN * x ^ 2) / den)) (Real.exp ((mN * r + ↑k * cN * r ^ 2) / den) * ((mN * 1 + ↑k * cN * (↑2 * r ^ (2 - 1))) / den)) r
  have dG : ∀ r, HasDerivAt (fun r => G s k (tt s r)) _ r := fun r =>
    (HasDerivAt.fun_sum fun l _ => ev_has ((g_poly s k l).zero _ le_rfl) _).comp r (smooth_has (tt_smooth hF hs.le) r)
  --> dG : ∀ (r : ℝ), HasDerivAt (fun r => G s k (tt s r)) ((∑ i ∈ range nl, ev (M s) (fun i_1 => (↑i_1 + 1) * g s k i (i_1 + 1)) (tt s r)) * deriv (tt s) r) r
  rw [conv] at left ⊢
  --> left : |G s k (tt s (edge s)) * Real.exp … - 1| ≤ eg s * edge s * Real.exp ((mN * edge s + ↑k * cN * edge s ^ 2) / den)
  --> ⊢ |G s k (tt s r) * Real.exp ((mN * r + ↑k * cN * r ^ 2) / den) - 1| ≤ eg s * r * Real.exp ((mN * r + ↑k * cN * r ^ 2) / den)
  refine le_of_eq_of_le (by congr 1; ring) ((abs_add_le' left (compare_abs h1 (fun r => (dG r).fun_mul (dE r))
    (fun r => ((hasDerivAt_id' r).const_mul (eg s)).fun_mul (dE r)) fun x a b => ?_)).trans_eq (by ring))
  --> x : ℝ;  a : edge s < x;  b : x < r  ⊢ (long)
  have x0 := e0.trans_lt a
  --> x0 : 0 < x  ⊢ (long)
  have ht := (tt_mem hF hs a.le (b.le.trans h2)).2
  --> ht : |tt s x| ≤ 1  ⊢ (long)
  obtain ⟨Y0, eX⟩ := tt_XY hF hs.le x0.le
  --> Y0 : 0 < Y s (tt s x);  eX : X s (tt s x) = x * Y s (tt s x)  ⊢ (long)
  have p := Poly.sum (n := M s + 3) nl fun l _ => (((((Poly.of (n := M s) (f := fun i => (i + 1) * g s k l (i + 1)) fun i h => by
    --> l : ℕ;  x✝ : l < nl;  i : ℕ;  h : M s ≤ i  ⊢ (↑i + 1) * g s k l (i + 1) = 0
    rw [(g_poly s k l).zero _ (by omega), mul_zero]).xy s 0 3).smul den).add (((g_poly s k l).xy s 0 1).smul (J s * mN))).add
    (((g_poly s k l).xy s 1 0).smul (J s * 2 * k * cN))).cast (by omega) (fun _ => rfl) fun _ => rfl
  have eg0 : 0 < eg s := mul_pos (by positivity) (owt_pos _)
  have bd : |ev (M s + 3) (gResidual s k) (tt s x)| ≤ den * J s * Y s (tt s x) * eg s := by
    facts; exact ((ev_le_one _ _ ht).trans (fExp s hs k hk)).trans (by gcongr; exact Y_ge hF hs.le ht)
  rw [show ev (M s + 3) (gResidual s k) (tt s x) = _ from p.eq le_rfl _] at bd
  --> bd : |∑ l ∈ range nl, (den * (X s (tt s x) ^ 0 * Y s (tt s x) ^ 3 * ev (M s) (fun i => (↑i + 1) * g s k l (i + 1)) (tt s x)) + J s * mN * (X s (tt s x) ^ 0 * Y s (tt s x) ^ 1 * ev (M s) (g s k l) (tt s x)) + J s * 2 * ↑k * cN * (X s (tt s x) ^ 1 * Y s (tt s x) ^ 0 * ev (M s) (g s k l) (tt s x)))| ≤ den * J s * Y s (tt s x) * eg s
  --> ⊢ (long)
  simp only [sum_add_distrib, ← mul_sum, eX] at bd
  --> bd : |den * ((x * Y s (tt s x)) ^ 0 * Y s (tt s x) ^ 3 * ∑ i ∈ range nl, ev (M s) (fun i_1 => (↑i_1 + 1) * g s k i (i_1 + 1)) (tt s x)) + J s * mN * ((x * Y s (tt s x)) ^ 0 * Y s (tt s x) ^ 1 * ∑ i ∈ range nl, ev (M s) (g s k i) (tt s x)) + J s * 2 * ↑k * cN * ((x * Y s (tt s x)) ^ 1 * Y s (tt s x) ^ 0 * ∑ i ∈ range nl, ev (M s) (g s k i) (tt s x))| ≤ den * J s * Y s (tt s x) * eg s
  --> ⊢ (long)
  refine le_of_eq_of_le ?_ ((abs_mul_le bd (abs_self_le (a := Real.exp ((mN * x + k * cN * x ^ 2) / den) / (den * J s * Y s (tt s x))))).trans ?_)
  · congr 1; rw [(tt_has hF hs.le x0).deriv, G]; norm_num; field_simp; /-> ⊢ (∑ x_1 ∈ range nl, ev (M s) (fun i => (↑i + 1) * g s k x_1 (i + 1)) (tt s x)) * Y s (tt s x) ^ 2 * den + (J s * ∑ l ∈ range nl, ev (M s) (g s k l) (tt s x)) * (mN + x * ↑k * cN * 2) = (∑ x_1 ∈ range nl, ev (M s) (fun i => (↑i + 1) * g s k x_1 (i + 1)) (tt s x)) * Y s (tt s x) ^ 2 * den + J s * mN * ∑ l ∈ range nl, ev (M s) (g s k l) (tt s x) + (J s * x * ↑k * cN * ∑ l ∈ range nl, ev (M s) (g s k l) (tt s x)) * 2 -/ ring
  --> ⊢ den * J s * Y s (tt s x) * eg s * (Real.exp ((mN * x + ↑k * cN * x ^ 2) / den) / (den * J s * Y s (tt s x))) ≤ eg s * 1 * Real.exp ((mN * x + ↑k * cN * x ^ 2) / den) + eg s * x * (Real.exp ((mN * x + ↑k * cN * x ^ 2) / den) * ((mN * 1 + ↑k * cN * (↑2 * x ^ (2 - 1))) / den))
  · exact le_add_of_le_of_nonneg (le_of_eq (by field_simp)) (by positivity)

lemma dual {v e m : ℕ} (hv : v < 25) (he : e < nodes v) (hm : m < nodes v) :
    ∑ x ∈ range (nodes v), node v x ^ e * lagrange v x m = if m = e then scale v else 0 := by
  facts
  --> fToom : 0 < B ∧ (∀ v < 25, 0 < scale v) ∧ ∀ e < most, ∀ v < 25, nodes v ≤ e ∨ ∀ m < nodes v, ∑ x ∈ range (nodes v), pw v x e * lagrange v x m = if m = e then scale v else 0
  --> fFirst : 0 < S ∧ 0 < nl ∧ N S = 0 ∧ edge 0 = 0 ∧ mid 0 = 0 ∧ bend 0 = 0 ∧ 0 < sh 0 ∧ 0 < half 0 ∧ (∀ k < 3, ∑ l ∈ range nl, g 0 k l 0 = 1) ∧ (∀ c < 2, residual 0 c 0 = 0 ∧ ∑ l ∈ range nl, V 0 c l 0 = 0) ∧ ∑ l ∈ range (nl + 1), (u 0 0 l 0 - u 0 1 l 0) = 0
  --> fGeo : ∀ s < S, 0 < half (s + 1) ∧ 0 ≤ bend (s + 1) ∧ bend (s + 1) < 1 ∧ edge (s + 1) * (1 - bend s) = mid s + half s ∧ edge (s + 1) * (1 + bend (s + 1)) = mid (s + 1) - half (s + 1) ∧ half 0 ≤ edge (s + 1) ∧ lev s ≤ nl ∧ M s + 3 ≤ md s * B ∧ M s + 3 + N s ≤ nb s * B
  --> fExp : ∀ s < S, ∀ k < 3, ∑ n ∈ range (M s + 3), |gResidual s k n| ≤ den * J s * (1 - bend s) * eg s
  --> fExpJump : ∀ s < S - 1, ∀ k < 3, |∑ l ∈ range nl, (gAt s k l 1 - gAt (s + 1) k l (-1))| ≤ (eg (s + 1) - eg s) * edge (s + 1)
  --> fError : ∀ s < S, ∀ c < 2, error s c ≤ delta * Real.exp (kappa * edge s) ∧ ∑ l ∈ range (nl + 1), uNorm s c l ≤ 1
  --> fJump : (∀ s < S, ∀ c < 2, ∀ j < 3, |jump s c j| ≤ delta * kappa ^ j * Real.exp (kappa * edge (s + 1)) * (J s ^ j * J (s + 1) ^ j)) ∧ ∀ s < S - 1, ∀ c < 2, jump s c 0 = 0
  --> fCone : ∀ s < S, ∀ c < 2, ∀ i < if s = 0 then 513 else 1025, 2 / big + coneSlack s c ≤ ∑ n ∈ range 32, cone s c n * (1 - ↑i / 512) ^ n
  --> fReg : 0 < order ∧ regX 1 ≤ den ∧ ∀ i < registers, 0 ≤ regX i ∧ if i < 2 then regDefect i ≤ regErr i else factor i 0 < i ∧ factor i 1 < i ∧ regX i = regX (factor i 0) + regX (factor i 1) ∧ regDefect i + regErr (factor i 0) + (1 + regErr (factor i 0)) * regErr (factor i 1) ≤ regErr i
  --> fTop : ∀ s < S, ∀ f < 4, 4 ≤ K s ∧ (∀ i < 4, ceiling s f + |∑ l ∈ range nm, state s f (Q s f) i l| ≤ stateErr s f (Q s f) i) ∧ (Q s f = 0 ∨ ∀ j < 2, regOf (s + j) f < registers ∧ regX (regOf (s + j) f) = exponent (s + j) f)
  --> fSlot : ∀ s < S, ∀ f < 4, ∀ q < Q s f, slot (top s f - q) 0 = s ∧ slot (top s f - q) 1 = f ∧ slot (top s f - q) 2 = q ∧ 0 < divisor (top s f - q) ∧ ∀ i < 4, defect s f q i + ∑ j ∈ range 6, |transfer (top s f - q) i j| * stateErr s f (q + 1) j ≤ divisor (top s f - q) * stateErr s f q i
  --> fRadix : 2 * nl ≤ ne ∧ (∀ s < S, N s + 3 ≤ 1 * radix s 3 * radix s 2 * radix s 1 * radix s 0 ∧ ∀ i < 4, 0 < radix s i ∧ radix s i < 25) ∧ ∀ v < 25, ∀ x < v, ∀ m < 2 * v - 1, lagrange v (2 * v - 2 - x) m = if m % 2 = 0 then lagrange v x m else -lagrange v x m
  --> fBalance : |balance| / A + totalError S ≤ big ^ 5 * eps ^ 2 / 2 ∧ 100 * sN * den / A ≤ big ^ 2 ∧ |∑ l ∈ range ne, ((binding l - if l < nl then excess l else 0) - if l < 1 then kappa ^ 2 else 0)| ≤ delta
  --> fBig : 0 < sigma ∧ 2 * sigma ≤ kappa ∧ 100 ≤ big ∧ 100 * kappa ≤ big ∧ 100 * (U1 / mu) ≤ big ∧ 1 ≤ big * sigma ∧ 4 ≤ big * (kappa * sigma) ∧ edge S + 1 ≤ big ∧ Real.exp (sigma * (rOut + 2)) ≤ big ∧ |-depth + kappa ^ 2| ≤ kappa * sigma / 2 ∧ 2 ≤ rIn ∧ rIn ≤ rOut ∧ rOut + 2 < edge S
  --> fSmall : sN / sD / 41.47 * Real.exp (-mu * rIn) * (1 / (mu * rIn)) * (1 + 4 * 1 * (1 + 3 / (mu * rIn) + 3 / (mu * rIn) ^ 2)) + kappa / (rIn * (1 + rIn)) ≤ kappa * sigma / 2 ∧ big ^ 3 * eps ≤ Real.exp (-kappa * (rOut + 2)) ∧ Real.exp (-kappa * rOut) ≤ big ^ 4 * eps ∧ Real.exp (-kappa * (edge S - 2)) ≤ eps ∧ big ^ 20 * eps ^ 2 * Real.exp (kappa * rIn) ^ 2 ≤ gap
  exact (fToom.2.2 e (by unfold nodes at he; unfold most; split_ifs at he <;> omega) v hv).resolve_left (by omega) m hm

lemma interpolate {v e : ℕ} (hv : v < 25) (he : e < nodes v) (w : ℕ → ℝ) :
    ∑ x ∈ range (nodes v), node v x ^ e * ∑ m ∈ range (nodes v), lagrange v x m * w m = scale v * w e := by
  simp only [mul_sum, ← mul_assoc]; rw [sum_comm]; simp only [← sum_mul]
  --> ⊢ ∑ x ∈ range (nodes v), (∑ i ∈ range (nodes v), node v i ^ e * lagrange v i x) * w x = scale v * w e
  rw [sum_same fun m hm => by rw [dual hF hv he hm]]; /-> ⊢ ∑ i ∈ range (nodes v), (if i = e then scale v else 0) * w i = scale v * w e -/ simp [he]

/-- The table `T` does hold the products. -/
lemma product_eq (hs : s < S) (c : ℕ) {l : ℕ} (hl : l < lev s) (n : ℕ) :
    product s c l n = ∑ m ∈ range (l + 1), ∑ j ∈ range (n + 1), W s c m (n - j) * u s c (l - m) j := by
  obtain ⟨B0, sc, hlev, hmd, hnb⟩ : 0 < B ∧ 0 < scale 0 ∧ lev s ≤ nl ∧ M s + 3 ≤ md s * B ∧ M s + 3 + N s ≤ nb s * B := by
    facts; exact ⟨fToom.1, fToom.2.1 0 (by omega), (fGeo s hs).2.2.2.2.2.2⟩
  unfold product; split_ifs with hn
  swap; /-> hn : ¬(n < nb s * B ∧ l < lev s)  ⊢ 0 = ∑ m ∈ range (l + 1), ∑ j ∈ range (n + 1), W s c m (n - j) * u s c (l - m) j -/ exact (sum_eq_zero fun m _ => ((W_poly s c m).conv (u_poly s c _)).zero n (by omega)).symm
  --> hn : n < nb s * B ∧ l < lev s  ⊢ T s (n / B) 1 (2 * (n % B) + 1) l c = …
  have ha : n / B < nb s := (Nat.div_lt_iff_lt_mul B0).2 hn.1
  have hi := Nat.mod_lt n B0
  --> hi : n % B < B
  conv_rhs => rw [← Nat.div_add_mod' n B]
  --> ⊢ T s (n / B) 1 (2 * (n % B) + 1) l c = ∑ m ∈ range (l + 1), ∑ j ∈ range (n / B * B + n % B + 1), W s c m (n / B * B + n % B - j) * u s c (l - m) j
  generalize n / B = a at *; generalize n % B = i at *
  --> a : ℕ;  ha : a < nb s;  i : ℕ;  hi : i < B
  --> ⊢ T s a 1 (2 * i + 1) l c = ∑ m ∈ range (l + 1), ∑ j ∈ range (a * B + i + 1), W s c m (a * B + i - j) * u s c (l - m) j
  have t1 : ∀ a j k, j < B → k ≤ l → T s a 1 (2 * j) k c = u s c k (a * B + j) := by
    intro a j k hj hk
    --> ha : a✝ < nb s;  j k : ℕ;  hj : j < B;  hk : k ≤ l
    unfold u; rw [if_pos (by omega : k < nl)]; split_ifs with h
    --> h : a * B + j < N s  ⊢ T s a 1 (2 * j) k c = raw s c k (a * B + j)
    · rw [raw, (div_mod hj a).1, (div_mod hj a).2]
    --> h : ¬a * B + j < N s  ⊢ T s a 1 (2 * j) k c = 0
    · rw [T]; simp only [one_ne_zero, lt_irrefl, if_false, Nat.mul_mod_right, if_true,
        Nat.mul_div_cancel_left j two_pos, h, ite_self]
  have t2 : ∀ a' x k, a' ≤ a → k ≤ l → T s a' 2 x k c = ∑ j ∈ range B, node 0 x ^ (B - 1 - j) * u s c k (a' * B + j) := by
    intro a' x k h hk
    --> a' x k : ℕ;  h : a' ≤ a;  hk : k ≤ l
    rw [T]; simp only [show ¬(nb s ≤ a' ∨ lev s ≤ k) by omega, if_false, OfNat.ofNat_ne_zero, Nat.one_lt_two, if_true]
    --> ⊢ (if a' * B < N s then ∑ x_1 ∈ range ((B + 48) / 49), ∑ x_2 ∈ range ((min 49 (B - 49 * x_1) + 6) / 7), ∑ x_3 ∈ range (min 7 (min 49 (B - 49 * x_1) - 7 * x_2)), pw 0 x (B - 1 - (49 * x_1 + (7 * x_2 + x_3))) * T s a' 1 (2 * (49 * x_1 + (7 * x_2 + x_3))) k c else 0) = …
    split_ifs
    --> h✝ : a' * B < N s
    --> ⊢ ∑ x_1 ∈ range ((B + 48) / 49), ∑ x_2 ∈ range ((min 49 (B - 49 * x_1) + 6) / 7), ∑ x_3 ∈ range (min 7 (min 49 (B - 49 * x_1) - 7 * x_2)), pw 0 x (B - 1 - (49 * x_1 + (7 * x_2 + x_3))) * T s a' 1 (2 * (49 * x_1 + (7 * x_2 + x_3))) k c = ∑ j ∈ range B, node 0 x ^ (B - 1 - j) * u s c k (a' * B + j)
    · rw [sum_serial fun j => pw 0 x (B - 1 - j) * T s a' 1 (2 * j) k c]; /-> ⊢ ∑ i ∈ range B, pw 0 x (B - 1 - i) * T s a' 1 (2 * i) k c = … -/ exact sum_same fun j hj => by rw [t1 _ _ _ hj hk, pw]
    --> h✝ : ¬a' * B < N s  ⊢ 0 = ∑ j ∈ range B, node 0 x ^ (B - 1 - j) * u s c k (a' * B + j)
    · exact (sum_eq_zero fun j _ => by rw [(u_poly s c k).zero _ (by omega), mul_zero]).symm
  have hom : ∀ x d m, om s c x d m = ∑ e ∈ range (nodes 0), lagrange 0 x e * W s c m (d * B + 1 + e) := by
    intro x d m; unfold om; split_ifs with h
    --> x d m : ℕ;  h : d < md s
    --> ⊢ ∑ m_1 ∈ range (2 * B), lagrange 0 x m_1 * W s c m (d * B + 1 + m_1) = ∑ m_1 ∈ range (nodes 0), lagrange 0 x m_1 * W s c m (d * B + 1 + m_1)
    · rfl
    --> x d m : ℕ;  h : ¬d < md s
    --> ⊢ 0 = ∑ m_1 ∈ range (nodes 0), lagrange 0 x m_1 * W s c m (d * B + 1 + m_1)
    have := Nat.mul_le_mul_right B (not_lt.1 h)
    --> this : md s * B ≤ d * B
    exact (sum_eq_zero fun j _ => by rw [(W_poly s c m).zero _ (by omega), mul_zero]).symm
  have t0 : ∀ x, T s a 0 x l c = ∑ d ∈ range a, ∑ m ∈ range (l + 1), om s c x d m * T s (a - 1 - d) 2 x (l - m) c := by
    intro x
    --> x : ℕ
    rw [T]; simp only [show ¬(nb s ≤ a ∨ lev s ≤ l) by omega, if_false, if_true]
    rw [sum_serial fun d => if d < a ∧ (a - 1 - d) * B < N s then ∑ m ∈ range (l + 1), om s c x d m * T s (a - 1 - d) 2 x (l - m) c else 0,
      sum_share fun d => if d < a ∧ (a - 1 - d) * B < N s then ∑ m ∈ range (l + 1), om s c x d m * T s (a - 1 - d) 2 x (l - m) c else 0,
      ite_self, ← sum_extend (min_le_left a (md s))]
    --> ⊢ (∑ n ∈ range a, if n < a ∧ (a - 1 - n) * B < N s then ∑ m ∈ range (l + 1), om s c x n m * T s (a - 1 - n) 2 x (l - m) c else 0) = …
    · refine sum_same fun d hd => ite_eq_left_iff.2 fun h => (sum_eq_zero fun m _ => ?_).symm
      --> d : ℕ;  hd : d < a;  h : ¬(d < a ∧ (a - 1 - d) * B < N s);  m : ℕ;  x✝ : m ∈ range (l + 1)
      --> ⊢ om s c x d m * T s (a - 1 - d) 2 x (l - m) c = 0
      rw [t2 _ _ _ (by omega) (by omega), sum_eq_zero fun j _ => by rw [(u_poly s c (l - m)).zero _ (by omega), mul_zero], mul_zero]
    --> ⊢ ∀ (n : ℕ), min a (md s) ≤ n → (if n < a ∧ (a - 1 - n) * B < N s then ∑ m ∈ range (l + 1), om s c x n m * T s (a - 1 - n) 2 x (l - m) c else 0) = 0
    intro d hd; split_ifs
    --> d : ℕ;  hd : min a (md s) ≤ d;  h✝ : d < a ∧ (a - 1 - d) * B < N s
    --> ⊢ ∑ m ∈ range (l + 1), om s c x d m * T s (a - 1 - d) 2 x (l - m) c = 0
    · exact sum_eq_zero fun m _ => by rw [om, if_neg (by omega), zero_mul]
    --> d : ℕ;  hd : min a (md s) ≤ d;  h✝ : ¬(d < a ∧ (a - 1 - d) * B < N s)  ⊢ 0 = 0
    · rfl
  rw [T]; simp only [show ¬(nb s ≤ a ∨ lev s ≤ l) by omega, if_false, one_ne_zero, lt_irrefl, Nat.zero_lt_one, if_true,
    show (2 * i + 1) % 2 = 1 by omega, show (2 * i + 1) / 2 = i by omega]
  rw [sum_add_distrib, ← mul_sum (range 8), sum_share fun x => pw 0 x i * T s a 0 x l c,
    sum_share fun j => if 2 * j < 2 * i + 1 then ∑ m ∈ range (l + 1), W s c m (i - j) * T s a 1 (2 * j) (l - m) c else 0,
    add_div, mul_div_cancel_left₀ _ sc.ne', sum_serial fun x => pw 0 x i * T s a 0 x l c,
    sum_serial fun j => if 2 * j < 2 * i + 1 then ∑ m ∈ range (l + 1), W s c m (i - j) * T s a 1 (2 * j) (l - m) c else 0,
    ite_self, sum_comm (s := range (l + 1)), add_assoc (a * B), sum_range_add _ (a * B), sum_blocks _ a B]
  congr 1
  swap; exact sum_same fun j hj => by
    --> j : ℕ;  hj : j < i + 1
    --> ⊢ (if 2 * j < 2 * i + 1 then ∑ m ∈ range (l + 1), W s c m (i - j) * T s a 1 (2 * j) (l - m) c else 0) = ∑ x ∈ range (l + 1), W s c x (a * B + i - (a * B + j)) * u s c (l - x) (a * B + j)
    rw [if_pos (by omega)]; /-> ⊢ ∑ m ∈ range (l + 1), W s c m (i - j) * T s a 1 (2 * j) (l - m) c = ∑ x ∈ range (l + 1), W s c x (a * B + i - (a * B + j)) * u s c (l - x) (a * B + j) -/ exact sum_same fun m _ => by rw [t1 _ _ _ (by omega) (by omega), Nat.add_sub_add_left]
  --> ⊢ (∑ i_1 ∈ range (2 * B), pw 0 i_1 i * T s a 0 i_1 l c) / scale 0 = ∑ q ∈ range a, ∑ i_1 ∈ range B, ∑ x ∈ range (l + 1), W s c x (a * B + i - (q * B + i_1)) * u s c (l - x) (q * B + i_1)
  rw [div_eq_iff sc.ne', ← sum_range_reflect _ a]
  --> ⊢ ∑ i_1 ∈ range (2 * B), pw 0 i_1 i * T s a 0 i_1 l c = (∑ j ∈ range a, ∑ i_1 ∈ range B, ∑ x ∈ range (l + 1), W s c x (a * B + i - ((a - 1 - j) * B + i_1)) * u s c (l - x) ((a - 1 - j) * B + i_1)) * scale 0
  simp only [t0, mul_sum (range a)]; rw [sum_comm, sum_mul]; refine sum_same fun d hd => ?_
  --> d : ℕ;  hd : d < a
  --> ⊢ ∑ x ∈ range (2 * B), pw 0 x i * ∑ m ∈ range (l + 1), om s c x d m * T s (a - 1 - d) 2 x (l - m) c = (∑ i_1 ∈ range B, ∑ x ∈ range (l + 1), W s c x (a * B + i - ((a - 1 - d) * B + i_1)) * u s c (l - x) ((a - 1 - d) * B + i_1)) * scale 0
  simp only [mul_sum (range (l + 1))]; rw [sum_comm, sum_comm (s := range B), sum_mul]; refine sum_same fun m _ => ?_
  --> m : ℕ;  x✝ : m < l + 1
  --> ⊢ ∑ x ∈ range (2 * B), pw 0 x i * (om s c x d m * T s (a - 1 - d) 2 x (l - m) c) = (∑ x ∈ range B, W s c m (a * B + i - ((a - 1 - d) * B + x)) * u s c (l - m) ((a - 1 - d) * B + x)) * scale 0
  simp only [t2 (a - 1 - d) _ (l - m) (by omega) (by omega), mul_sum (range B)]; rw [sum_comm, sum_mul]; refine sum_same fun j hj => ?_
  --> j : ℕ;  hj : j < B
  --> ⊢ ∑ x ∈ range (2 * B), pw 0 x i * (om s c x d m * (node 0 x ^ (B - 1 - j) * u s c (l - m) ((a - 1 - d) * B + j))) = W s c m (a * B + i - ((a - 1 - d) * B + j)) * u s c (l - m) ((a - 1 - d) * B + j) * scale 0
  have := interpolate hF (v := 0) (e := i + (B - 1 - j)) (by omega) (by show _ < 2 * B; omega) fun e => W s c m (d * B + 1 + e)
  --> this : ∑ x ∈ range (nodes 0), node 0 x ^ (i + (B - 1 - j)) * ∑ m_1 ∈ range (nodes 0), lagrange 0 x m_1 * W s c m (d * B + 1 + m_1) = scale 0 * W s c m (d * B + 1 + (i + (B - 1 - j)))
  have e : a * B = (a - 1 - d) * B + d * B + B := by rw [← add_mul, ← Nat.succ_mul]; congr 1; /-> ⊢ a = (a - 1 - d + d).succ -/ omega
  rw [show a * B + i - ((a - 1 - d) * B + j) = d * B + 1 + (i + (B - 1 - j)) by omega, mul_comm _ (scale 0), ← mul_assoc, ← this, sum_mul]
  --> ⊢ … = ∑ i_1 ∈ range (nodes 0), (node 0 i_1 ^ (i + (B - 1 - j)) * ∑ m_1 ∈ range (nodes 0), lagrange 0 i_1 m_1 * W s c m (d * B + 1 + m_1)) * u s c (l - m) ((a - 1 - d) * B + j)
  exact sum_same fun x _ => by rw [hom, pw]; /-> x : ℕ;  x✝ : x < 2 * B  ⊢ node 0 x ^ i * ((∑ e ∈ range (nodes 0), lagrange 0 x e * W s c m (d * B + 1 + e)) * …) = (node 0 x ^ (i + (B - 1 - j)) * ∑ m_1 ∈ range (nodes 0), lagrange 0 x m_1 * W s c m (d * B + 1 + m_1)) * u s c (l - m) ((a - 1 - d) * B + j) -/ ring

lemma residual_eq (hs : s < S) (c : ℕ) (t : ℝ) : ev (nb s * B + sh s + 7) (residual s c) t =
    A * (ang c * J s ^ 2 * X s t * Y s t ^ 2 * (u0 s c t - u0 s (1 - c) t) - X s t ^ 3 * Y s t ^ 4 * u2 s c t -
      2 * half s * X s t ^ 2 * Y s t ^ 4 * u1 s c t + 2 * kappa * J s * (X s t ^ 3 * Y s t ^ 2 * u1 s c t + J s * X s t ^ 2 * Y s t * u0 s c t) +
      (∑ m ∈ range nl, excess m) * J s ^ 2 * X s t ^ 3 * u0 s c t) +
    (pot s c t (G s 0 t) (G s 1 t) (G s 2 t) - ev (sh s) (fun n => ∑ l ∈ range nl, V s c l n) t) * u0 s c t -
    t ^ sh s * ∑ m ∈ range nl, ∑ l ∈ range (nl + 1), if m + l < lev s then 0 else ev (M s + 3) (W s c m) t * ev (N s) (u s c l) t := by
  obtain ⟨hlev, -, hnb⟩ : lev s ≤ nl ∧ M s + 3 ≤ md s * B ∧ M s + 3 + N s ≤ nb s * B := by facts; exact (fGeo s hs).2.2.2.2.2.2
  have p1 : ∀ k, Poly (nb s * B) (product s c k) fun t => if k < lev s then ∑ m ∈ range nl, ∑ l ∈ range (nl + 1),
      if m + l = k then ev (M s + 3) (W s c m) t * ev (N s) (u s c l) t else 0 else 0 := by
    intro k; split_ifs with hk
    --> k : ℕ;  hk : k < lev s  ⊢ Poly (nb s * B) (product s c k) fun t => …
    · refine (Poly.sum (k + 1) fun m _ => (W_poly s c m).conv (u_poly s c (k - m))).cast hnb (product_eq hF hs c hk) fun t => ?_
      --> ⊢ ∑ l ∈ range (k + 1), ev (M s + 3) (W s c l) t * ev (N s) (u s c (k - l)) t = …
      rw [sum_extend (by omega : k + 1 ≤ nl) fun m hm => sum_eq_zero fun l _ => if_neg (by omega)]
      --> ⊢ … = ∑ n ∈ range (k + 1), ∑ x ∈ range (nl + 1), if n + x = k then ev (M s + 3) (W s c n) t * ev (N s) (u s c x) t else 0
      exact sum_same fun m hm => by
        --> m : ℕ;  hm : m < k + 1
        --> ⊢ ev (M s + 3) (W s c m) t * ev (N s) (u s c (k - m)) t = ∑ x ∈ range (nl + 1), if m + x = k then ev (M s + 3) (W s c m) t * ev (N s) (u s c x) t else 0
        rw [sum_eq_single_of_mem (k - m) (mem_range.2 (by omega)) fun l _ _ => if_neg (by omega), if_pos (by omega)]
    --> k : ℕ;  hk : ¬k < lev s  ⊢ Poly (nb s * B) (product s c k) fun t => 0
    · exact ⟨by simp [product, hk], by simp [product, hk]⟩
  have p2 := fun l => (((((((u_poly s c l).sub (u_poly s (1 - c) l)).xy s 1 2).smul (ang c * J s ^ 2)).sub ((ddu_poly s c l).xy s 3 4)).sub
    (((du_poly s c l).xy s 2 4).smul (2 * half s))).add ((((du_poly s c l).xy s 3 2).add
    (((u_poly s c l).xy s 2 1).smul (J s))).smul (2 * kappa * J s))).smul A
  have p := (Poly.sum (nl + 1) fun l _ => (p2 l).add ((p1 l).shift (sh s))).add
    ((Poly.sum (nl + 1) fun l _ => ((u_poly s c l).xy s 3 0).smul (A * J s ^ 2)).smul (∑ m ∈ range nl, excess m))
  rw [(p.cast (f' := residual s c) le_rfl (fun n => by
    --> n : ℕ  ⊢ (long)
    simp only [residual]; rw [sum_add_distrib, sum_below (by omega), sum_levels _ (by omega), ← sum_mul_sum]; rfl) fun _ => rfl).eq (by omega)]
  have v : pot s c t (G s 0 t) (G s 1 t) (G s 2 t) =
      ev (sh s) (fun n => ∑ l ∈ range nl, V s c l n) t + t ^ sh s * ∑ m ∈ range nl, ev (M s + 3) (W s c m) t := by
    rw [← (Poly.sum nl fun l _ => W_poly s c l).eq le_rfl]; simp only [W_eq]
    --> ⊢ … = … + t ^ sh s * ev (M s + 3) (fun i => ∑ x ∈ range nl, V s c x (i + sh s)) t
    rw [← ev_add, (Poly.sum nl fun l _ => V_poly s c l).eq (by omega)]
    --> ⊢ … = ∑ l ∈ range nl, pot s c t (ev (M s) (g s 0 l) t) (ev (M s) (g s 1 l) t) (ev (M s) (g s 2 l) t)
    simp only [pot, G, ← mul_sum, sum_add_distrib, sum_sub_distrib]
  have w : ∀ (p : Prop) [Decidable p] (x : ℝ), (if p then 0 else x) = x - if p then x else 0 := by intros; /-> p✝ : Prop  ⊢ (if p✝ then 0 else x✝) = x✝ - if p✝ then x✝ else 0 -/ split_ifs <;> simp
  simp only [v, w, ← mul_sum, sum_add_distrib, sum_sub_distrib, sum_below (Nat.le_succ_of_le hlev), sum_levels', u0, u1, u2, ← sum_mul]
  ring

lemma piece_solves (hs : s < S) {r : ℝ} (hr : 0 < r) (h1 : edge s ≤ r) (h2 : r ≤ edge (s + 1)) {c : ℕ} (hc : c < 2) :
    |Lu (sN / sD) (-depth) kappa c (piece s c) (piece s (1 - c)) r| ≤ delta * (1 + 1 / r ^ 2) * Real.exp (kappa * r) ∧
      |piece s c r| ≤ 1 := by
  obtain ⟨m0, c0, d0, sN0, sD0, em, ec, -⟩ := params
  --> m0 : 0 < mN;  c0 : 0 < cN;  d0 : 0 < den;  sN0 : 0 < sN;  sD0 : 0 < sD;  em : pionMass = mN / den
  --> ec : cutoff = cN / den
  obtain ⟨-, -, b1, -, J0, -, e0⟩ := geo hF hs.le
  --> b1 : 0 < 1 - bend s;  J0 : 0 < J s;  e0 : s ≠ 0 → half 0 ≤ edge s
  obtain ⟨Y0, eX⟩ := tt_XY hF hs.le hr.le
  --> Y0 : 0 < Y s (tt s r);  eX : X s (tt s r) = r * Y s (tt s r)
  have ht := (tt_mem hF hs h1 h2).2
  --> ht : |tt s r| ≤ 1
  have A0 := A_pos; have δ0 : 0 < delta := owt_pos _
  --> A0 : 0 < A
  obtain ⟨h0, κ0, ⟨err, one⟩, ex, first⟩ : 0 < half 0 ∧ 0 < kappa ∧ (error s c ≤ delta * Real.exp (kappa * edge s) ∧ ∑ l ∈ range (nl + 1), uNorm s c l ≤ 1) ∧
      |depth - ∑ m ∈ range nl, excess m - kappa ^ 2| ≤ delta ∧ (|tt s r| ≤ r / half 0 ∧ |tt s r ^ sh s| ≤ r / half 0 ∧
      (residual s c 0 = 0 ∨ 1 ≤ r / half 0) ∧ (∑ l ∈ range nl, V s c l 0 = 0 ∨ 1 ≤ r / half 0)) := by
    facts
    --> fToom : 0 < B ∧ (∀ v < 25, 0 < scale v) ∧ ∀ e < most, ∀ v < 25, nodes v ≤ e ∨ ∀ m < nodes v, ∑ x ∈ range (nodes v), pw v x e * lagrange v x m = if m = e then scale v else 0
    --> fFirst : 0 < S ∧ 0 < nl ∧ N S = 0 ∧ edge 0 = 0 ∧ mid 0 = 0 ∧ bend 0 = 0 ∧ 0 < sh 0 ∧ 0 < half 0 ∧ (∀ k < 3, ∑ l ∈ range nl, g 0 k l 0 = 1) ∧ (∀ c < 2, residual 0 c 0 = 0 ∧ ∑ l ∈ range nl, V 0 c l 0 = 0) ∧ ∑ l ∈ range (nl + 1), (u 0 0 l 0 - u 0 1 l 0) = 0
    --> fGeo : ∀ s < S, 0 < half (s + 1) ∧ 0 ≤ bend (s + 1) ∧ bend (s + 1) < 1 ∧ edge (s + 1) * (1 - bend s) = mid s + half s ∧ edge (s + 1) * (1 + bend (s + 1)) = mid (s + 1) - half (s + 1) ∧ half 0 ≤ edge (s + 1) ∧ lev s ≤ nl ∧ M s + 3 ≤ md s * B ∧ M s + 3 + N s ≤ nb s * B
    --> fExp : ∀ s < S, ∀ k < 3, ∑ n ∈ range (M s + 3), |gResidual s k n| ≤ den * J s * (1 - bend s) * eg s
    --> fExpJump : ∀ s < S - 1, ∀ k < 3, |∑ l ∈ range nl, (gAt s k l 1 - gAt (s + 1) k l (-1))| ≤ (eg (s + 1) - eg s) * edge (s + 1)
    --> fError : ∀ s < S, ∀ c < 2, error s c ≤ delta * Real.exp (kappa * edge s) ∧ ∑ l ∈ range (nl + 1), uNorm s c l ≤ 1
    --> fJump : (∀ s < S, ∀ c < 2, ∀ j < 3, |jump s c j| ≤ delta * kappa ^ j * Real.exp (kappa * edge (s + 1)) * (J s ^ j * J (s + 1) ^ j)) ∧ ∀ s < S - 1, ∀ c < 2, jump s c 0 = 0
    --> fCone : ∀ s < S, ∀ c < 2, ∀ i < if s = 0 then 513 else 1025, 2 / big + coneSlack s c ≤ ∑ n ∈ range 32, cone s c n * (1 - ↑i / 512) ^ n
    --> fReg : 0 < order ∧ regX 1 ≤ den ∧ ∀ i < registers, 0 ≤ regX i ∧ if i < 2 then regDefect i ≤ regErr i else factor i 0 < i ∧ factor i 1 < i ∧ regX i = regX (factor i 0) + regX (factor i 1) ∧ regDefect i + regErr (factor i 0) + (1 + regErr (factor i 0)) * regErr (factor i 1) ≤ regErr i
    --> fTop : ∀ s < S, ∀ f < 4, 4 ≤ K s ∧ (∀ i < 4, ceiling s f + |∑ l ∈ range nm, state s f (Q s f) i l| ≤ stateErr s f (Q s f) i) ∧ (Q s f = 0 ∨ ∀ j < 2, regOf (s + j) f < registers ∧ regX (regOf (s + j) f) = exponent (s + j) f)
    --> fSlot : ∀ s < S, ∀ f < 4, ∀ q < Q s f, slot (top s f - q) 0 = s ∧ slot (top s f - q) 1 = f ∧ slot (top s f - q) 2 = q ∧ 0 < divisor (top s f - q) ∧ ∀ i < 4, defect s f q i + ∑ j ∈ range 6, |transfer (top s f - q) i j| * stateErr s f (q + 1) j ≤ divisor (top s f - q) * stateErr s f q i
    --> fRadix : 2 * nl ≤ ne ∧ (∀ s < S, N s + 3 ≤ 1 * radix s 3 * radix s 2 * radix s 1 * radix s 0 ∧ ∀ i < 4, 0 < radix s i ∧ radix s i < 25) ∧ ∀ v < 25, ∀ x < v, ∀ m < 2 * v - 1, lagrange v (2 * v - 2 - x) m = if m % 2 = 0 then lagrange v x m else -lagrange v x m
    --> fBalance : |balance| / A + totalError S ≤ big ^ 5 * eps ^ 2 / 2 ∧ 100 * sN * den / A ≤ big ^ 2 ∧ |∑ l ∈ range ne, ((binding l - if l < nl then excess l else 0) - if l < 1 then kappa ^ 2 else 0)| ≤ delta
    --> fBig : 0 < sigma ∧ 2 * sigma ≤ kappa ∧ 100 ≤ big ∧ 100 * kappa ≤ big ∧ 100 * (U1 / mu) ≤ big ∧ 1 ≤ big * sigma ∧ 4 ≤ big * (kappa * sigma) ∧ edge S + 1 ≤ big ∧ Real.exp (sigma * (rOut + 2)) ≤ big ∧ |-depth + kappa ^ 2| ≤ kappa * sigma / 2 ∧ 2 ≤ rIn ∧ rIn ≤ rOut ∧ rOut + 2 < edge S
    --> fSmall : sN / sD / 41.47 * Real.exp (-mu * rIn) * (1 / (mu * rIn)) * (1 + 4 * 1 * (1 + 3 / (mu * rIn) + 3 / (mu * rIn) ^ 2)) + kappa / (rIn * (1 + rIn)) ≤ kappa * sigma / 2 ∧ big ^ 3 * eps ≤ Real.exp (-kappa * (rOut + 2)) ∧ Real.exp (-kappa * rOut) ≤ big ^ 4 * eps ∧ Real.exp (-kappa * (edge S - 2)) ≤ eps ∧ big ^ 20 * eps ^ 2 * Real.exp (kappa * rIn) ^ 2 ≤ gap
    obtain ⟨-, nl0, -, -, a, b, sh0, h0, -, z, -⟩ := fFirst
    --> nl0 : 0 < nl;  a : mid 0 = 0;  b : bend 0 = 0;  sh0 : 0 < sh 0;  h0 : 0 < half 0
    --> z : ∀ c < 2, residual 0 c 0 = 0 ∧ ∑ l ∈ range nl, V 0 c l 0 = 0
    have hne := fRadix.1
    --> hne : 2 * nl ≤ ne
    refine ⟨h0, by linarith only [fBig.1, fBig.2.1], fError s hs c hc, ?_, ?_⟩
    --> ⊢ |depth - ∑ m ∈ range nl, excess m - kappa ^ 2| ≤ delta
    · have := fBalance.2.2
      --> this : |∑ l ∈ range ne, ((binding l - if l < nl then excess l else 0) - if l < 1 then kappa ^ 2 else 0)| ≤ delta
      rwa [sum_sub_distrib, sum_sub_distrib, sum_below (by omega), sum_below (by omega), sum_range_one] at this
    --> ⊢ |tt s r| ≤ r / half 0 ∧ |tt s r ^ sh s| ≤ r / half 0 ∧ (residual s c 0 = 0 ∨ 1 ≤ r / half 0) ∧ (∑ l ∈ range nl, V s c l 0 = 0 ∨ 1 ≤ r / half 0)
    by_cases s0 : s = 0
    --> s0 : s = 0
    · subst s0
      --> hs : 0 < S;  h1 : edge 0 ≤ r;  h2 : r ≤ edge (0 + 1);  b1 : 0 < 1 - bend 0;  J0 : 0 < J 0
      --> e0 : 0 ≠ 0 → half 0 ≤ edge 0;  Y0 : 0 < Y 0 (tt 0 r);  eX : X 0 (tt 0 r) = r * Y 0 (tt 0 r)
      --> ht : |tt 0 r| ≤ 1
      --> ⊢ |tt 0 r| ≤ r / half 0 ∧ |tt 0 r ^ sh 0| ≤ r / half 0 ∧ (residual 0 c 0 = 0 ∨ 1 ≤ r / half 0) ∧ (∑ l ∈ range nl, V 0 c l 0 = 0 ∨ 1 ≤ r / half 0)
      have : |tt 0 r| ≤ r / half 0 := by rw [(tt_eq hF hs.le hr.le).2, a, b, zero_mul, add_zero, sub_zero]; /-> ⊢ |r / half 0| ≤ r / half 0 -/ exact abs_self_le
      exact ⟨this, by rw [abs_pow]; exact (pow_le_of_le_one (abs_nonneg _) ht sh0.ne').trans this, .inl (z c hc).1, .inl (z c hc).2⟩
    --> s0 : ¬s = 0
    have : 1 ≤ r / half 0 := (one_le_div h0).2 ((e0 s0).trans h1)
    exact ⟨ht.trans this, by rw [abs_pow]; exact (pow_le_one₀ (abs_nonneg _) ht).trans this, .inr this, .inr this⟩
  have hu : |u0 s c (tt s r)| ≤ 1 := (abs_sum_le fun l _ => ev_le_one _ _ ht).trans one
  refine ⟨?_, hu⟩
  --> ⊢ |Lu (sN / sD) (-depth) kappa c (piece s c) (piece s (1 - c)) r| ≤ delta * (1 + 1 / r ^ 2) * Real.exp (kappa * r)
  have g0 := exp_error hF hs (k := 0) (by omega) h1 h2
  --> g0 : |G s 0 (tt s r) - Real.exp (-((mN * r + ↑0 * cN * r ^ 2) / den))| ≤ eg s * r
  have g1 := exp_error hF hs (k := 1) (by omega) h1 h2
  --> g1 : |G s 1 (tt s r) - Real.exp (-((mN * r + ↑1 * cN * r ^ 2) / den))| ≤ eg s * r
  have g2 := exp_error hF hs (k := 2) (by omega) h1 h2
  --> g2 : |G s 2 (tt s r) - Real.exp (-((mN * r + ↑2 * cN * r ^ 2) / den))| ≤ eg s * r
  have ee : ∀ k : ℕ, Real.exp (-((mN * r + k * cN * r ^ 2) / den)) = Real.exp (-pionMass * r) * Real.exp (-cutoff * r ^ 2) ^ k :=
    fun k => by rw [← Real.exp_nat_mul, ← Real.exp_add, em, ec]; congr 1; /-> k : ℕ  ⊢ -((mN * r + ↑k * cN * r ^ 2) / den) = -(mN / den) * r + ↑k * (-(cN / den) * r ^ 2) -/ ring
  rw [ee] at g0 g1 g2
  --> g0 : |G s 0 (tt s r) - Real.exp (-pionMass * r) * Real.exp (-cutoff * r ^ 2) ^ 0| ≤ eg s * r
  --> g1 : |G s 1 (tt s r) - Real.exp (-pionMass * r) * Real.exp (-cutoff * r ^ 2) ^ 1| ≤ eg s * r
  --> g2 : |G s 2 (tt s r) - Real.exp (-pionMass * r) * Real.exp (-cutoff * r ^ 2) ^ 2| ≤ eg s * r
  have drop : |∑ m ∈ range nl, ∑ l ∈ range (nl + 1), if m + l < lev s then 0 else ev (M s + 3) (W s c m) (tt s r) * ev (N s) (u s c l) (tt s r)| ≤
      ∑ m ∈ range nl, ∑ l ∈ range (nl + 1), if m + l < lev s then 0 else wNorm s c m * uNorm s c l :=
    abs_sum_le fun m _ => abs_sum_le fun l _ => by split_ifs; /-> m : ℕ;  x✝¹ : m < nl;  l : ℕ;  x✝ : l < nl + 1;  h✝ : m + l < lev s  ⊢ |0| ≤ 0 -/ exacts [by simp, abs_mul_le (ev_le_one _ _ ht) (ev_le_one _ _ ht)]
  have hY := Y_ge hF hs.le ht
  --> hY : 1 - bend s ≤ Y s (tt s r)
  have e1 := abs_mul_le (abs_add_le' (abs_add_le' (ev_le (nb s * B + sh s + 7) (residual s c) ht first.1 first.2.2.1)
    (abs_mul_le drop first.2.1)) (abs_mul_le (ev_le (sh s) (fun n => ∑ l ∈ range nl, V s c l n) ht first.1 first.2.2.2) hu))
    ((abs_self_le (a := 1 / (r * A * J s ^ 2 * Y s (tt s r) ^ 3))).trans (by gcongr : _ ≤ 1 / (r * A * J s ^ 2 * (1 - bend s) ^ 3)))
  have mr : |mN * r| ≤ mN * edge (s + 1) := abs_mul_le abs_self_le ((abs_self_le hr.le).trans h2)
  have e2 := abs_mul_le (abs_mul_le (abs_self_le (a := 100 * sN * den / (A * r))) (abs_add_le' (abs_mul_le (abs_sq_le mr) (abs_sub_le' g0 g1))
    (abs_mul_le (abs_mul_le (abs_tau c) (abs_add_le' (abs_add_le' (abs_sq_le mr) (abs_mul_le (abs_self_le (a := 3 * den)) mr))
    (abs_self_le (a := 3 * den ^ 2)))) (abs_add_le' (abs_sub_le' g0 (abs_add_le' g1 g1)) g2)))) hu
  have e3 := ((abs_add_le' e1 e2).trans_eq (c := error s c) (by unfold error; field_simp; ring)).trans err
  refine le_of_eq_of_le ?_ ((abs_add_le' (abs_mul_le e3 (abs_self_le (a := 1 / r ^ 2))) (abs_mul_le ex hu)).trans ?_)
  · congr 1
    rw [residual_eq hF hs, Lu, (piece_deriv hF hs.le c hr).1, (piece_deriv hF hs.le c hr).2]
    have eh : half s = J s / Y s (tt s r) - bend s * r := by
      rw [eq_sub_iff_add_eq, eq_div_iff Y0.ne']; simp only [X, Y, J] at eX ⊢; /-> eX : mid s + half s * tt s r = r * (1 - bend s * tt s r)  ⊢ (half s + bend s * r) * (1 - bend s * tt s r) = half s + bend s * mid s -/ linear_combination -bend s * eX
    simp only [piece, pot, eX, U, regulator]
    generalize Real.exp (-pionMass * r) = x1; generalize Real.exp (-cutoff * r ^ 2) = x2
    --> x1 x2 : ℝ  ⊢ (long)
    rw [em, eh, A, show (41.47 : ℝ) = 4147 / 100 by norm_num]; field_simp; ring
  --> ⊢ delta * Real.exp (kappa * edge s) * (1 / r ^ 2) + delta * 1 ≤ delta * (1 + 1 / r ^ 2) * Real.exp (kappa * r)
  · calc _ ≤ delta * Real.exp (kappa * r) * (1 / r ^ 2) + delta * Real.exp (kappa * r) := by
          gcongr; /-> ⊢ 1 ≤ Real.exp (kappa * r) -/ exact Real.one_le_exp (by positivity)
      _ = _ := by ring

lemma jump_eq (hs : s < S) (c : ℕ) :
    jump s c 0 = piece s c (edge (s + 1)) - piece (s + 1) c (edge (s + 1)) ∧
    jump s c 1 = (deriv (piece s c) (edge (s + 1)) - deriv (piece (s + 1) c) (edge (s + 1))) * (J s ^ 1 * J (s + 1) ^ 1) ∧
    jump s c 2 = (deriv (deriv (piece s c)) (edge (s + 1)) - deriv (deriv (piece (s + 1) c)) (edge (s + 1))) * (J s ^ 2 * J (s + 1) ^ 2) := by
  have J0 := (geo hF hs.le).2.2.2.2.1
  --> J0 : 0 < J s
  obtain ⟨-, -, -, -, J1, -, e⟩ := geo hF (s := s + 1) hs
  --> J1 : 0 < J (s + 1);  e : s + 1 ≠ 0 → half 0 ≤ edge (s + 1)
  have hr := (geo hF (Nat.zero_le _)).1.trans_le (e (by omega))
  --> hr : 0 < edge (s + 1)
  obtain ⟨a1, a2⟩ := piece_deriv hF hs.le c hr
  --> a1 : deriv (piece s c) (edge (s + 1)) = Y s (tt s (edge (s + 1))) ^ 2 * u1 s c (tt s (edge (s + 1))) / J s
  --> a2 : deriv (deriv (piece s c)) (edge (s + 1)) = (Y s (tt s (edge (s + 1))) ^ 4 * u2 s c (tt s (edge (s + 1))) - 2 * bend s * Y s (tt s (edge (s + 1))) ^ 3 * u1 s c (tt s (edge (s + 1)))) / J s ^ 2
  obtain ⟨b1, b2⟩ := piece_deriv hF (s := s + 1) hs c hr
  --> b1 : deriv (piece (s + 1) c) (edge (s + 1)) = Y (s + 1) (tt (s + 1) (edge (s + 1))) ^ 2 * u1 (s + 1) c (tt (s + 1) (edge (s + 1))) / J (s + 1)
  --> b2 : deriv (deriv (piece (s + 1) c)) (edge (s + 1)) = (Y (s + 1) (tt (s + 1) (edge (s + 1))) ^ 4 * u2 (s + 1) c (tt (s + 1) (edge (s + 1))) - 2 * bend (s + 1) * Y (s + 1) (tt (s + 1) (edge (s + 1))) ^ 3 * u1 (s + 1) c (tt (s + 1) (edge (s + 1)))) / J (s + 1) ^ 2
  rw [a1, a2, b1, b2]
  simp only [piece, tt_right hF hs, tt_left hF (s := s + 1) hs, start, jump, uAt, u0, u1, u2, ev, Y, Nat.succ_ne_zero, if_true,
    if_false, OfNat.ofNat_ne_one, sum_sub_distrib, ← sum_mul (range (nl + 1)), ← mul_sum (range (nl + 1))]
  refine ⟨by ring, ?_, ?_⟩ <;> field_simp

lemma piece_close (hs : s < S) {c : ℕ} (hc : c < 2) : Close kappa delta (piece s c) (piece (s + 1) c) (edge (s + 1)) := by
  have J0 := (geo hF hs.le).2.2.2.2.1; have J1 := (geo hF (s := s + 1) hs).2.2.2.2.1
  --> J0 : 0 < J s;  J1 : 0 < J (s + 1)
  obtain ⟨a0, a1, a2⟩ := jump_eq hF hs c
  --> a0 : jump s c 0 = piece s c (edge (s + 1)) - piece (s + 1) c (edge (s + 1))
  --> a1 : jump s c 1 = (deriv (piece s c) (edge (s + 1)) - deriv (piece (s + 1) c) (edge (s + 1))) * (J s ^ 1 * J (s + 1) ^ 1)
  --> a2 : jump s c 2 = (deriv (deriv (piece s c)) (edge (s + 1)) - deriv (deriv (piece (s + 1) c)) (edge (s + 1))) * (J s ^ 2 * J (s + 1) ^ 2)
  have : ∀ j < 3, ∀ x, jump s c j = x * (J s ^ j * J (s + 1) ^ j) → |x| ≤ delta * kappa ^ j * Real.exp (kappa * edge (s + 1)) := by
    intro j hj x e
    --> j : ℕ;  hj : j < 3;  x : ℝ;  e : jump s c j = x * (J s ^ j * J (s + 1) ^ j)
    have p : 0 < J s ^ j * J (s + 1) ^ j := by positivity
    facts; have := fJump.1 s hs c hc j hj
    --> fToom : 0 < B ∧ (∀ v < 25, 0 < scale v) ∧ ∀ e < most, ∀ v < 25, nodes v ≤ e ∨ ∀ m < nodes v, ∑ x ∈ range (nodes v), pw v x e * lagrange v x m = if m = e then scale v else 0
    --> fFirst : 0 < S ∧ 0 < nl ∧ N S = 0 ∧ edge 0 = 0 ∧ mid 0 = 0 ∧ bend 0 = 0 ∧ 0 < sh 0 ∧ 0 < half 0 ∧ (∀ k < 3, ∑ l ∈ range nl, g 0 k l 0 = 1) ∧ (∀ c < 2, residual 0 c 0 = 0 ∧ ∑ l ∈ range nl, V 0 c l 0 = 0) ∧ ∑ l ∈ range (nl + 1), (u 0 0 l 0 - u 0 1 l 0) = 0
    --> fGeo : ∀ s < S, 0 < half (s + 1) ∧ 0 ≤ bend (s + 1) ∧ bend (s + 1) < 1 ∧ edge (s + 1) * (1 - bend s) = mid s + half s ∧ edge (s + 1) * (1 + bend (s + 1)) = mid (s + 1) - half (s + 1) ∧ half 0 ≤ edge (s + 1) ∧ lev s ≤ nl ∧ M s + 3 ≤ md s * B ∧ M s + 3 + N s ≤ nb s * B
    --> fExp : ∀ s < S, ∀ k < 3, ∑ n ∈ range (M s + 3), |gResidual s k n| ≤ den * J s * (1 - bend s) * eg s
    --> fExpJump : ∀ s < S - 1, ∀ k < 3, |∑ l ∈ range nl, (gAt s k l 1 - gAt (s + 1) k l (-1))| ≤ (eg (s + 1) - eg s) * edge (s + 1)
    --> fError : ∀ s < S, ∀ c < 2, error s c ≤ delta * Real.exp (kappa * edge s) ∧ ∑ l ∈ range (nl + 1), uNorm s c l ≤ 1
    --> fJump : (∀ s < S, ∀ c < 2, ∀ j < 3, |jump s c j| ≤ delta * kappa ^ j * Real.exp (kappa * edge (s + 1)) * (J s ^ j * J (s + 1) ^ j)) ∧ ∀ s < S - 1, ∀ c < 2, jump s c 0 = 0
    --> fCone : ∀ s < S, ∀ c < 2, ∀ i < if s = 0 then 513 else 1025, 2 / big + coneSlack s c ≤ ∑ n ∈ range 32, cone s c n * (1 - ↑i / 512) ^ n
    --> fReg : 0 < order ∧ regX 1 ≤ den ∧ ∀ i < registers, 0 ≤ regX i ∧ if i < 2 then regDefect i ≤ regErr i else factor i 0 < i ∧ factor i 1 < i ∧ regX i = regX (factor i 0) + regX (factor i 1) ∧ regDefect i + regErr (factor i 0) + (1 + regErr (factor i 0)) * regErr (factor i 1) ≤ regErr i
    --> fTop : ∀ s < S, ∀ f < 4, 4 ≤ K s ∧ (∀ i < 4, ceiling s f + |∑ l ∈ range nm, state s f (Q s f) i l| ≤ stateErr s f (Q s f) i) ∧ (Q s f = 0 ∨ ∀ j < 2, regOf (s + j) f < registers ∧ regX (regOf (s + j) f) = exponent (s + j) f)
    --> fSlot : ∀ s < S, ∀ f < 4, ∀ q < Q s f, slot (top s f - q) 0 = s ∧ slot (top s f - q) 1 = f ∧ slot (top s f - q) 2 = q ∧ 0 < divisor (top s f - q) ∧ ∀ i < 4, defect s f q i + ∑ j ∈ range 6, |transfer (top s f - q) i j| * stateErr s f (q + 1) j ≤ divisor (top s f - q) * stateErr s f q i
    --> fRadix : 2 * nl ≤ ne ∧ (∀ s < S, N s + 3 ≤ 1 * radix s 3 * radix s 2 * radix s 1 * radix s 0 ∧ ∀ i < 4, 0 < radix s i ∧ radix s i < 25) ∧ ∀ v < 25, ∀ x < v, ∀ m < 2 * v - 1, lagrange v (2 * v - 2 - x) m = if m % 2 = 0 then lagrange v x m else -lagrange v x m
    --> fBalance : |balance| / A + totalError S ≤ big ^ 5 * eps ^ 2 / 2 ∧ 100 * sN * den / A ≤ big ^ 2 ∧ |∑ l ∈ range ne, ((binding l - if l < nl then excess l else 0) - if l < 1 then kappa ^ 2 else 0)| ≤ delta
    --> fBig : 0 < sigma ∧ 2 * sigma ≤ kappa ∧ 100 ≤ big ∧ 100 * kappa ≤ big ∧ 100 * (U1 / mu) ≤ big ∧ 1 ≤ big * sigma ∧ 4 ≤ big * (kappa * sigma) ∧ edge S + 1 ≤ big ∧ Real.exp (sigma * (rOut + 2)) ≤ big ∧ |-depth + kappa ^ 2| ≤ kappa * sigma / 2 ∧ 2 ≤ rIn ∧ rIn ≤ rOut ∧ rOut + 2 < edge S
    --> fSmall : sN / sD / 41.47 * Real.exp (-mu * rIn) * (1 / (mu * rIn)) * (1 + 4 * 1 * (1 + 3 / (mu * rIn) + 3 / (mu * rIn) ^ 2)) + kappa / (rIn * (1 + rIn)) ≤ kappa * sigma / 2 ∧ big ^ 3 * eps ≤ Real.exp (-kappa * (rOut + 2)) ∧ Real.exp (-kappa * rOut) ≤ big ^ 4 * eps ∧ Real.exp (-kappa * (edge S - 2)) ≤ eps ∧ big ^ 20 * eps ^ 2 * Real.exp (kappa * rIn) ^ 2 ≤ gap
    --> this : |jump s c j| ≤ delta * kappa ^ j * Real.exp (kappa * edge (s + 1)) * (J s ^ j * J (s + 1) ^ j)
    rwa [e, abs_mul, abs_of_pos p, mul_le_mul_iff_left₀ p] at this
  exact ⟨(this 0 (by omega) _ (by rw [a0]; ring)).trans_eq (by ring), (this 1 (by omega) _ a1).trans_eq (by ring),
    (this 2 (by omega) _ a2).trans_eq (by ring)⟩

lemma piece_pos (hs : s < S) {r : ℝ} (h1 : edge s ≤ r) (h2 : r ≤ edge (s + 1)) {c : ℕ} (hc : c < 2) :
    2 / big ≤ (1 - 2 * c) * piece s 0 r + 2 * c * piece s 1 r := by
  obtain ⟨t0, ht⟩ := tt_mem hF hs h1 h2
  --> t0 : start s ≤ tt s r;  ht : |tt s r| ≤ 1
  unfold piece; generalize tt s r = t at *
  --> t : ℝ;  t0 : start s ≤ t;  ht : |t| ≤ 1  ⊢ 2 / big ≤ (1 - 2 * ↑c) * u0 s 0 t + 2 * ↑c * u0 s 1 t
  obtain ⟨ta, tb⟩ := abs_le.1 ht
  --> ta : -1 ≤ t;  tb : t ≤ 1
  obtain ⟨i, i1, i2⟩ : ∃ i : ℕ, i ≤ 512 * (1 - t) ∧ 512 * (1 - t) < i + 1 := ⟨_, Nat.floor_le (by linarith), Nat.lt_floor_add_one _⟩
  have hi : i < if s = 0 then 513 else 1025 := by
    unfold start at t0; /-> t0 : (if s = 0 then 0 else -1) ≤ t -/ split_ifs at t0 ⊢ <;> (rify; linarith)
  have hx : |1 - (i : ℝ) / 512| ≤ 1 := abs_le.2 ⟨by linarith, by linarith [i.cast_nonneg (α := ℝ)]⟩
  have hd : |t - (1 - (i : ℝ) / 512)| ≤ 1 / 512 := abs_le.2 ⟨by linarith, by linarith⟩
  have e : ev (32 + N s) (cone s c) t = (1 - 2 * c) * u0 s 0 t + 2 * c * u0 s 1 t :=
    (((Poly.sum (nl + 1) fun l _ => u_poly s 0 l).smul (1 - 2 * c)).add ((Poly.sum (nl + 1) fun l _ => u_poly s 1 l).smul (2 * c))).eq (by omega) t
  have a : |ev 32 (cone s c) t - ev 32 (cone s c) (1 - i / 512)| ≤ (∑ n ∈ range 32, |cone s c n| * n) / 512 := by
    rw [ev, ev, ← sum_sub_distrib, sum_div]; refine abs_sum_le fun n _ => ?_
    --> n : ℕ;  x✝ : n < 32
    --> ⊢ |cone s c n * t ^ n - cone s c n * (1 - ↑i / 512) ^ n| ≤ |cone s c n| * ↑n / 512
    rw [← mul_sub]
    --> ⊢ |cone s c n * (t ^ n - (1 - ↑i / 512) ^ n)| ≤ |cone s c n| * ↑n / 512
    exact (abs_mul_le le_rfl ((abs_pow_sub_pow_le _ _ n).trans (by gcongr; exact max_le ht hx : _ ≤ 1 / 512 * n * (1 : ℝ) ^ (n - 1)))).trans_eq (by ring)
  have b := abs_mul_le (by rw [abs_pow]; exact pow_le_one₀ (abs_nonneg _) ht : |t ^ 32| ≤ 1) (ev_le_one (N s) (fun n => cone s c (32 + n)) ht)
  --> b : |t ^ 32 * ev (N s) (fun n => cone s c (32 + n)) t| ≤ 1 * ∑ i ∈ range (N s), |cone s c (32 + i)|
  rw [← e, ev_add]; simp only [add_comm _ 32]
  --> ⊢ 2 / big ≤ ev 32 (cone s c) t + t ^ 32 * ev (N s) (fun n => cone s c (32 + n)) t
  facts; have f : _ ≤ ev 32 (cone s c) _ := fCone s hs c hc i hi
  --> fToom : 0 < B ∧ (∀ v < 25, 0 < scale v) ∧ ∀ e < most, ∀ v < 25, nodes v ≤ e ∨ ∀ m < nodes v, ∑ x ∈ range (nodes v), pw v x e * lagrange v x m = if m = e then scale v else 0
  --> fFirst : 0 < S ∧ 0 < nl ∧ N S = 0 ∧ edge 0 = 0 ∧ mid 0 = 0 ∧ bend 0 = 0 ∧ 0 < sh 0 ∧ 0 < half 0 ∧ (∀ k < 3, ∑ l ∈ range nl, g 0 k l 0 = 1) ∧ (∀ c < 2, residual 0 c 0 = 0 ∧ ∑ l ∈ range nl, V 0 c l 0 = 0) ∧ ∑ l ∈ range (nl + 1), (u 0 0 l 0 - u 0 1 l 0) = 0
  --> fGeo : ∀ s < S, 0 < half (s + 1) ∧ 0 ≤ bend (s + 1) ∧ bend (s + 1) < 1 ∧ edge (s + 1) * (1 - bend s) = mid s + half s ∧ edge (s + 1) * (1 + bend (s + 1)) = mid (s + 1) - half (s + 1) ∧ half 0 ≤ edge (s + 1) ∧ lev s ≤ nl ∧ M s + 3 ≤ md s * B ∧ M s + 3 + N s ≤ nb s * B
  --> fExp : ∀ s < S, ∀ k < 3, ∑ n ∈ range (M s + 3), |gResidual s k n| ≤ den * J s * (1 - bend s) * eg s
  --> fExpJump : ∀ s < S - 1, ∀ k < 3, |∑ l ∈ range nl, (gAt s k l 1 - gAt (s + 1) k l (-1))| ≤ (eg (s + 1) - eg s) * edge (s + 1)
  --> fError : ∀ s < S, ∀ c < 2, error s c ≤ delta * Real.exp (kappa * edge s) ∧ ∑ l ∈ range (nl + 1), uNorm s c l ≤ 1
  --> fJump : (∀ s < S, ∀ c < 2, ∀ j < 3, |jump s c j| ≤ delta * kappa ^ j * Real.exp (kappa * edge (s + 1)) * (J s ^ j * J (s + 1) ^ j)) ∧ ∀ s < S - 1, ∀ c < 2, jump s c 0 = 0
  --> fCone : ∀ s < S, ∀ c < 2, ∀ i < if s = 0 then 513 else 1025, 2 / big + coneSlack s c ≤ ∑ n ∈ range 32, cone s c n * (1 - ↑i / 512) ^ n
  --> fReg : 0 < order ∧ regX 1 ≤ den ∧ ∀ i < registers, 0 ≤ regX i ∧ if i < 2 then regDefect i ≤ regErr i else factor i 0 < i ∧ factor i 1 < i ∧ regX i = regX (factor i 0) + regX (factor i 1) ∧ regDefect i + regErr (factor i 0) + (1 + regErr (factor i 0)) * regErr (factor i 1) ≤ regErr i
  --> fTop : ∀ s < S, ∀ f < 4, 4 ≤ K s ∧ (∀ i < 4, ceiling s f + |∑ l ∈ range nm, state s f (Q s f) i l| ≤ stateErr s f (Q s f) i) ∧ (Q s f = 0 ∨ ∀ j < 2, regOf (s + j) f < registers ∧ regX (regOf (s + j) f) = exponent (s + j) f)
  --> fSlot : ∀ s < S, ∀ f < 4, ∀ q < Q s f, slot (top s f - q) 0 = s ∧ slot (top s f - q) 1 = f ∧ slot (top s f - q) 2 = q ∧ 0 < divisor (top s f - q) ∧ ∀ i < 4, defect s f q i + ∑ j ∈ range 6, |transfer (top s f - q) i j| * stateErr s f (q + 1) j ≤ divisor (top s f - q) * stateErr s f q i
  --> fRadix : 2 * nl ≤ ne ∧ (∀ s < S, N s + 3 ≤ 1 * radix s 3 * radix s 2 * radix s 1 * radix s 0 ∧ ∀ i < 4, 0 < radix s i ∧ radix s i < 25) ∧ ∀ v < 25, ∀ x < v, ∀ m < 2 * v - 1, lagrange v (2 * v - 2 - x) m = if m % 2 = 0 then lagrange v x m else -lagrange v x m
  --> fBalance : |balance| / A + totalError S ≤ big ^ 5 * eps ^ 2 / 2 ∧ 100 * sN * den / A ≤ big ^ 2 ∧ |∑ l ∈ range ne, ((binding l - if l < nl then excess l else 0) - if l < 1 then kappa ^ 2 else 0)| ≤ delta
  --> fBig : 0 < sigma ∧ 2 * sigma ≤ kappa ∧ 100 ≤ big ∧ 100 * kappa ≤ big ∧ 100 * (U1 / mu) ≤ big ∧ 1 ≤ big * sigma ∧ 4 ≤ big * (kappa * sigma) ∧ edge S + 1 ≤ big ∧ Real.exp (sigma * (rOut + 2)) ≤ big ∧ |-depth + kappa ^ 2| ≤ kappa * sigma / 2 ∧ 2 ≤ rIn ∧ rIn ≤ rOut ∧ rOut + 2 < edge S
  --> fSmall : sN / sD / 41.47 * Real.exp (-mu * rIn) * (1 / (mu * rIn)) * (1 + 4 * 1 * (1 + 3 / (mu * rIn) + 3 / (mu * rIn) ^ 2)) + kappa / (rIn * (1 + rIn)) ≤ kappa * sigma / 2 ∧ big ^ 3 * eps ≤ Real.exp (-kappa * (rOut + 2)) ∧ Real.exp (-kappa * rOut) ≤ big ^ 4 * eps ∧ Real.exp (-kappa * (edge S - 2)) ≤ eps ∧ big ^ 20 * eps ^ 2 * Real.exp (kappa * rIn) ^ 2 ≤ gap
  --> f : 2 / big + coneSlack s c ≤ ev 32 (cone s c) (1 - ↑i / 512)
  unfold coneSlack at f
  --> f : 2 / big + ((∑ n ∈ range 32, |cone s c n| * ↑n) / 512 + ∑ n ∈ range (N s), |cone s c (32 + n)|) ≤ ev 32 (cone s c) (1 - ↑i / 512)
  linarith only [f, neg_le_of_abs_le a, neg_le_of_abs_le b]

end Link
end Numerics
end

/-! ## 7. The stored moments are close to the true integrals. -/

noncomputable section
namespace Numerics
open Deuteron Finset

def clamp (t : ℝ) : ℝ := max (-1) (min 1 t)
lemma clamp_le (t : ℝ) : |clamp t| ≤ 1 := by simp [clamp, abs_le]
lemma clamp_eq {t : ℝ} (h : |t| ≤ 1) : clamp t = t := by rw [abs_le] at h; simp [clamp, h]

def phase (s f : ℕ) (t : ℝ) : ℝ := Real.exp (-(linear f * (X s t / Y s t) + square f * (X s t / Y s t) ^ 2) / den)
def wt (s f : ℕ) (t : ℝ) : ℝ := phase s f (clamp t) / ((x0 s + x1 s * clamp t) * Y s (clamp t) ^ 4)
def mom (s f n : ℕ) : ℝ := ∫ t in start s..1, t ^ n * wt s f t
def trueState (s f n j : ℕ) : ℝ := if j < 4 then mom s f (n + j) else Real.exp (-exponent (s + 5 - j) f / den)

section Link
variable (hF : Facts) {s f : ℕ}
include hF

lemma kappa_pos : 0 < kappa := by facts; linarith only [fBig.1, fBig.2.1]

lemma reg_close {i : ℕ} (hi : i < registers) : |∑ l ∈ range nm, reg i l - Real.exp (-regX i / den)| ≤ regErr i := by
  have d0 := params.2.2.1
  --> d0 : 0 < den
  obtain ⟨o0, x1, H⟩ := hF.2.2.2.2.2.2.2.2.1
  --> o0 : 0 < order;  x1 : regX 1 ≤ den
  --> H : ∀ i < registers, 0 ≤ regX i ∧ if i < 2 then regDefect i ≤ regErr i else factor i 0 < i ∧ factor i 1 < i ∧ regX i = regX (factor i 0) + regX (factor i 1) ∧ regDefect i + regErr (factor i 0) + (1 + regErr (factor i 0)) * regErr (factor i 1) ≤ regErr i
  induction i using Nat.strong_induction_on with | _ i ih =>
  --> ih : ∀ m < i, m < registers → |∑ l ∈ range nm, reg m l - Real.exp (-regX m / den)| ≤ regErr m
  obtain ⟨x0, h⟩ := H i hi
  --> x0 : 0 ≤ regX i
  --> h : if i < 2 then regDefect i ≤ regErr i else factor i 0 < i ∧ factor i 1 < i ∧ regX i = regX (factor i 0) + regX (factor i 1) ∧ regDefect i + regErr (factor i 0) + (1 + regErr (factor i 0)) * regErr (factor i 1) ≤ regErr i
  split_ifs at h with i2
  --> i2 : i < 2;  h : regDefect i ≤ regErr i
  · refine le_trans ?_ h
    --> ⊢ |∑ l ∈ range nm, reg i l - Real.exp (-regX i / den)| ≤ regDefect i
    interval_cases i
    --> ih : ∀ m < 0, m < registers → |∑ l ∈ range nm, reg m l - Real.exp (-regX m / den)| ≤ regErr m
    --> hi : 0 < registers;  x0 : 0 ≤ regX 0;  i2 : 0 < 2;  h : regDefect 0 ≤ regErr 0
    --> ⊢ |∑ l ∈ range nm, reg 0 l - Real.exp (-regX 0 / den)| ≤ regDefect 0
    · rw [regX]; /-> ⊢ |∑ l ∈ range nm, reg 0 l - Real.exp ((-if 0 < 2 then ↑0 * owt (width / taylorTerms) else ∑ j ∈ range 2, if factor 0 j < 0 then regX (factor 0 j) else 0) / den)| ≤ regDefect 0 -/ simp [regDefect, abs_sub_comm]
    --> ih : ∀ m < 1, m < registers → |∑ l ∈ range nm, reg m l - Real.exp (-regX m / den)| ≤ regErr m
    --> hi : 1 < registers;  x0 : 0 ≤ regX 1;  i2 : 1 < 2;  h : regDefect 1 ≤ regErr 1
    --> ⊢ |∑ l ∈ range nm, reg 1 l - Real.exp (-regX 1 / den)| ≤ regDefect 1
    have t0 : 0 < taylor 0 := by unfold taylor; rw [pow_zero, one_mul]; /-> ⊢ 0 < ∏ i ∈ range (order - 0), den * ↑(0 + i + 1) -/ exact prod_pos fun _ _ => by positivity
    have tj : ∀ j ≤ order, taylor j = taylor 0 * ((-regX 1 / den) ^ j / j.factorial) := by
      intro j hj
      --> j : ℕ;  hj : j ≤ order
      obtain ⟨k, hk⟩ := Nat.exists_eq_add_of_le hj
      --> k : ℕ;  hk : order = j + k
      simp only [taylor, hk, Nat.add_sub_cancel_left, Nat.sub_zero, zero_add, prod_range_add]
      --> ⊢ (-regX 1) ^ j * ∏ x ∈ range k, den * ↑(j + x + 1) = (-regX 1) ^ 0 * ((∏ x ∈ range j, den * ↑(x + 1)) * ∏ x ∈ range k, den * ↑(j + x + 1)) * …
      rw [prod_mul_distrib (s := range j), ← Nat.cast_prod, prod_range_add_one_eq_factorial, prod_const, card_range, div_pow]
      --> ⊢ … = (-regX 1) ^ 0 * (den ^ j * ↑j.factorial * ∏ x ∈ range k, den * ↑(j + x + 1)) * ((-regX 1) ^ j / den ^ j / ↑j.factorial)
      field_simp
    have ax : |-regX 1 / den| = regX 1 / den := by rw [neg_div, abs_neg, abs_of_nonneg (by positivity)]
    have b := Real.exp_bound (x := -regX 1 / den) (by rwa [ax, div_le_one d0]) o0
    --> b : |Real.exp (-regX 1 / den) - ∑ m ∈ range order, (-regX 1 / den) ^ m / ↑m.factorial| ≤ |-regX 1 / den| ^ order * (↑order.succ / (↑order.factorial * ↑order))
    have c : (order.succ / (order.factorial * order) : ℝ) ≤ 2 := by
      have : (1 : ℝ) ≤ order := Nat.one_le_cast.2 o0
      have : (1 : ℝ) ≤ order.factorial := Nat.one_le_cast.2 order.factorial_pos
      rw [div_le_iff₀ (by positivity)]; push_cast; /-> ⊢ ↑order + 1 ≤ 2 * (↑order.factorial * ↑order) -/ nlinarith
    rw [ax, abs_sub_comm] at b
    --> b : |… - Real.exp (-regX 1 / den)| ≤ (regX 1 / den) ^ order * …
    simp only [regDefect, one_ne_zero, if_false, if_true]
    --> ⊢ … ≤ |∑ l ∈ range nm, (taylorLevel l - taylor 0 * reg 1 l)| / taylor 0 + 2 * (regX 1 / den) ^ order
    refine (abs_sub_le _ _ _).trans (add_le_add (le_of_eq ?_) (b.trans (by rw [mul_comm]; /-> ⊢ ↑order.succ / (↑order.factorial * ↑order) * (regX 1 / den) ^ order ≤ 2 * (regX 1 / den) ^ order -/ gcongr)))
    --> ⊢ |∑ l ∈ range nm, reg 1 l - ∑ m ∈ range order, (-regX 1 / den) ^ m / ↑m.factorial| = …
    rw [eq_div_iff t0.ne', ← abs_of_pos t0, ← abs_mul, abs_of_pos t0, ← abs_neg]; congr 1
    --> ⊢ -((∑ l ∈ range nm, reg 1 l - …) * taylor 0) = …
    simp only [sum_sub_distrib, taylorLevel, ← sum_blocks taylor]
    --> ⊢ … = ∑ n ∈ range (nm * taylorTerms), taylor n - ∑ x ∈ range nm, taylor 0 * reg 1 x
    rw [← order, sum_same fun j hj => tj j hj.le, ← mul_sum, ← mul_sum]; /-> ⊢ … = taylor 0 * ∑ i ∈ range order, (-regX 1 / den) ^ i / ↑i.factorial - taylor 0 * ∑ i ∈ range nm, reg 1 i -/ ring
  --> i2 : ¬i < 2
  --> h : factor i 0 < i ∧ factor i 1 < i ∧ regX i = regX (factor i 0) + regX (factor i 1) ∧ regDefect i + regErr (factor i 0) + (1 + regErr (factor i 0)) * regErr (factor i 1) ≤ regErr i
  obtain ⟨a, b, e, h⟩ := h
  --> a : factor i 0 < i;  b : factor i 1 < i;  e : regX i = regX (factor i 0) + regX (factor i 1)
  --> h : regDefect i + regErr (factor i 0) + (1 + regErr (factor i 0)) * regErr (factor i 1) ≤ regErr i
  have ia := ih _ a (by omega); have ib := ih _ b (by omega)
  --> ia : |∑ l ∈ range nm, reg (factor i 0) l - Real.exp (-regX (factor i 0) / den)| ≤ regErr (factor i 0)
  --> ib : |∑ l ∈ range nm, reg (factor i 1) l - Real.exp (-regX (factor i 1) / den)| ≤ regErr (factor i 1)
  have one : ∀ j < i, |Real.exp (-regX j / den)| ≤ 1 := fun j hj => by
    --> j : ℕ;  hj : j < i  ⊢ |Real.exp (-regX j / den)| ≤ 1
    rw [Real.abs_exp, Real.exp_le_one_iff, neg_div, neg_nonpos]; /-> ⊢ 0 ≤ regX j / den -/ exact div_nonneg (H j (by omega)).1 d0.le
  have d : |-∑ l ∈ range nm, reg i l + (∑ l ∈ range nm, reg (factor i 0) l) * ∑ l ∈ range nm, reg (factor i 1) l| = regDefect i := by
    rw [regDefect, if_neg (by omega), if_neg (by omega), sum_add_distrib, sum_below (by omega), sum_levels _ (by omega),
      sum_mul_sum, sum_neg_distrib]
  rw [e, neg_add, add_div, Real.exp_add]
  --> ⊢ |∑ l ∈ range nm, reg i l - Real.exp (-regX (factor i 0) / den) * Real.exp (-regX (factor i 1) / den)| ≤ regErr i
  exact le_of_eq_of_le (by congr 1; ring) ((abs_sub_le' (abs_add_le' (abs_mul_le ia (one _ b))
    (abs_mul_le (abs_add_le' (one _ a) ia) ib)) d.le).trans (by linarith))

lemma bottom (hs : s < S) {t : ℝ} (ht : |t| ≤ 1) : 0 < x0 s - x1 s ∧ x0 s - x1 s ≤ x0 s + x1 s * t ∧ 0 < x0 s + x1 s * t ∧ 0 < Y s t := by
  obtain ⟨a, b, c, -, -, e, h⟩ := geo hF hs.le
  --> a : 0 < half s;  b : 0 ≤ bend s;  c : 0 < 1 - bend s;  e : X s (start s) = edge s * Y s (start s)
  --> h : s ≠ 0 → half 0 ≤ edge s
  have : 0 < x0 s - x1 s ∧ x0 s - x1 s ≤ x0 s + x1 s * t := by
    unfold x0 x1; split_ifs with s0
    --> s0 : s = 0  ⊢ 0 < half s - 0 ∧ half s - 0 ≤ half s + 0 * t
    · simpa
    --> s0 : ¬s = 0  ⊢ 0 < mid s - half s ∧ mid s - half s ≤ mid s + half s * t
    have := (geo hF (Nat.zero_le _)).1.trans_le (h s0)
    --> this : 0 < edge s
    simp only [X, Y, start, s0, if_false] at e
    --> e : mid s + half s * -1 = edge s * (1 - bend s * -1)
    constructor <;> nlinarith [neg_le_of_abs_le ht]
  exact ⟨this.1, this.2, this.1.trans_le this.2, c.trans_le (Y_ge hF hs.le ht)⟩

lemma wt_cont (hs : s < S) (f : ℕ) : Continuous (wt s f) := by
  have c : Continuous clamp := by unfold clamp; /-> ⊢ Continuous fun t => max (-1) (min 1 t) -/ fun_prop
  have y : Continuous fun t => Y s (clamp t) := by unfold Y; /-> ⊢ Continuous fun t => 1 - bend s * clamp t -/ fun_prop
  have r : Continuous fun t => X s (clamp t) / Y s (clamp t) :=
    Continuous.div (by unfold X; fun_prop) y fun t => (bottom hF hs (clamp_le t)).2.2.2.ne'
  exact ((((r.const_mul _).add ((r.pow 2).const_mul _)).neg.div_const _).rexp).div (Continuous.mul (by fun_prop) (y.pow 4))
    fun t => by obtain ⟨-, -, _, _⟩ := bottom hF hs (clamp_le t); /-> t : ℝ;  left✝ : 0 < x0 s + x1 s * clamp t;  right✝ : 0 < Y s (clamp t)  ⊢ (x0 s + x1 s * clamp t) * Y s (clamp t) ^ 4 ≠ 0 -/ positivity

lemma integral_ev (hs : s < S) (f k n : ℕ) (a : ℕ → ℝ) :
    ∫ t in start s..1, t ^ k * ev n a t * wt s f t = ∑ i ∈ range n, a i * mom s f (k + i) := by
  have := wt_cont hF hs f
  --> this : Continuous (wt s f)
  simp only [mom, ← intervalIntegral.integral_const_mul]
  --> ⊢ … = ∑ i ∈ range n, ∫ (x : ℝ) in start s..1, a i * (x ^ (k + i) * wt s f x)
  rw [← intervalIntegral.integral_finsetSum fun _ _ => Continuous.intervalIntegrable (by fun_prop) _ _]
  --> ⊢ … = ∫ (x : ℝ) in start s..1, ∑ i ∈ range n, a i * (x ^ (k + i) * wt s f x)
  congr 1; ext t; rw [ev, mul_sum, sum_mul]; /-> t : ℝ  ⊢ ∑ i ∈ range n, t ^ k * (a i * t ^ i) * wt s f t = ∑ i ∈ range n, a i * (t ^ (k + i) * wt s f t) -/ exact sum_same fun _ _ => by ring

omit hF in
lemma start_abs (s : ℕ) {t : ℝ} (h : t ∈ Set.uIcc (start s) 1) : start s ≤ t ∧ |t| ≤ 1 := by
  rw [Set.uIcc_of_le (by linarith [(start_le s).2])] at h
  --> h : t ∈ Set.Icc (start s) 1
  exact ⟨h.1, abs_le.2 ⟨(start_le s).1.trans h.1, h.2⟩⟩

lemma phase_ends (hs : s < S) (f : ℕ) : phase s f 1 = Real.exp (-exponent (s + 1) f / den) ∧
    phase s f (start s) = Real.exp (-exponent s f / den) ∧ 0 < Y s 1 ∧ 0 < Y s (start s) := by
  have a := (bottom hF hs (start_abs s Set.right_mem_uIcc).2).2.2.2
  --> a : 0 < Y s 1
  have b := (bottom hF hs (start_abs s Set.left_mem_uIcc).2).2.2.2
  --> b : 0 < Y s (start s)
  simp only [phase, exponent, right_end hF hs, (geo hF hs.le).2.2.2.2.2.1, mul_div_cancel_right₀ _ a.ne',
    mul_div_cancel_right₀ _ b.ne', a, b, and_self]

lemma state_le (hs : s < S) (f n : ℕ) {j : ℕ} (hj : j < 6) : |trueState s f n j| ≤ ceiling s f := by
  obtain ⟨m0, c0, d0, -⟩ := params
  --> m0 : 0 < mN;  c0 : 0 < cN;  d0 : 0 < den
  obtain ⟨a, b, c, e0, -, e, -⟩ := geo hF hs.le
  --> a : 0 < half s;  b : 0 ≤ bend s;  c : 0 < 1 - bend s;  e0 : 0 ≤ edge s
  --> e : X s (start s) = edge s * Y s (start s)
  have k0 := kappa_pos hF
  --> k0 : 0 < kappa
  have l0 : 0 ≤ linear f := by unfold linear; /-> ⊢ 0 ≤ 2 * kappa * den + if f = 0 then 0 else mN -/ positivity
  have q0 : 0 ≤ square f := by unfold square; /-> ⊢ 0 ≤ ↑(f - 1) * cN -/ positivity
  have x0 := (bottom hF hs (clamp_le 0)).1
  --> x0 : 0 < Numerics.x0 s - x1 s
  have ph : ∀ t ∈ Set.uIcc (start s) 1, |phase s f t| ≤ Real.exp (-exponent s f / den) := fun t ht => by
    --> t : ℝ;  ht : t ∈ Set.uIcc (start s) 1  ⊢ |phase s f t| ≤ Real.exp (-exponent s f / den)
    obtain ⟨t0, ht⟩ := start_abs s ht
    --> t0 : start s ≤ t;  ht : |t| ≤ 1
    have : edge s ≤ X s t / Y s t := by
      rw [le_div_iff₀ (bottom hF hs ht).2.2.2]; simp only [X, Y] at e ⊢
      --> e : mid s + half s * start s = edge s * (1 - bend s * start s)
      --> ⊢ edge s * (1 - bend s * t) ≤ mid s + half s * t
      linarith [mul_nonneg (add_nonneg a.le (mul_nonneg b e0)) (sub_nonneg.2 t0)]
    rw [phase, Real.abs_exp, exponent]; /-> ⊢ Real.exp (-(linear f * (X s t / Y s t) + square f * (X s t / Y s t) ^ 2) / den) ≤ Real.exp (-(linear f * edge s + square f * edge s ^ 2) / den) -/ gcongr
  unfold trueState ceiling; split_ifs with h
  --> h : j < 4
  --> ⊢ |mom s f (n + j)| ≤ Real.exp (-exponent s f / den) * (1 + 2 / ((Numerics.x0 s - x1 s) * (1 - bend s) ^ 4))
  · refine (intervalIntegral.norm_integral_le_of_norm_le_const (f := fun t => t ^ (n + j) * wt s f t)
      (C := 1 * (Real.exp (-exponent s f / den) / ((Numerics.x0 s - x1 s) * (1 - bend s) ^ 4))) fun t ht => ?_).trans ?_
    --> t : ℝ;  ht : t ∈ Set.uIoc (start s) 1
    --> ⊢ ‖t ^ (n + j) * wt s f t‖ ≤ 1 * (Real.exp (-exponent s f / den) / ((Numerics.x0 s - x1 s) * (1 - bend s) ^ 4))
    · have hp := ph t (Set.uIoc_subset_uIcc ht)
      --> hp : |phase s f t| ≤ Real.exp (-exponent s f / den)
      have ht := (start_abs s (Set.uIoc_subset_uIcc ht)).2
      --> ht : |t| ≤ 1
      obtain ⟨-, _, _, _⟩ := bottom hF hs ht
      --> left✝¹ : Numerics.x0 s - x1 s ≤ Numerics.x0 s + x1 s * t;  left✝ : 0 < Numerics.x0 s + x1 s * t
      --> right✝ : 0 < Y s t
      refine abs_mul_le (by rw [abs_pow]; exact pow_le_one₀ (abs_nonneg _) ht) ?_
      --> ⊢ |wt s f t| ≤ Real.exp (-exponent s f / den) / ((Numerics.x0 s - x1 s) * (1 - bend s) ^ 4)
      rw [wt, clamp_eq ht, abs_div, abs_of_pos (a := _ * _) (by positivity)]; gcongr; /-> ⊢ 1 - bend s ≤ Y s t -/ exact Y_ge hF hs.le ht
    --> ⊢ 1 * (Real.exp (-exponent s f / den) / …) * |1 - start s| ≤ Real.exp (-exponent s f / den) * (1 + 2 / ((Numerics.x0 s - x1 s) * (1 - bend s) ^ 4))
    have : |1 - start s| ≤ 2 := abs_le.2 ⟨by linarith [(start_le s).2], by linarith [(start_le s).1]⟩
    exact (mul_le_mul_of_nonneg_left this (by positivity)).trans (by linear_combination Real.exp_pos (-exponent s f / den))
  --> h : ¬j < 4
  --> ⊢ |Real.exp (-exponent (s + 5 - j) f / den)| ≤ Real.exp (-exponent s f / den) * (1 + 2 / ((Numerics.x0 s - x1 s) * (1 - bend s) ^ 4))
  refine le_trans ?_ (le_mul_of_one_le_right (by positivity) (le_add_of_nonneg_right (by positivity)))
  --> ⊢ |Real.exp (-exponent (s + 5 - j) f / den)| ≤ Real.exp (-exponent s f / den)
  obtain rfl | rfl : j = 4 ∨ j = 5 := by omega
  --> ⊢ |Real.exp (-exponent (s + 5 - 4) f / den)| ≤ Real.exp (-exponent s f / den)
  · exact (phase_ends hF hs f).1 ▸ ph 1 Set.right_mem_uIcc
  --> ⊢ |Real.exp (-exponent (s + 5 - 5) f / den)| ≤ Real.exp (-exponent s f / den)
  · simp

lemma recurrence (hs : s < S) (f n : ℕ) : ∑ i ∈ range 5, co s f n i * mom s f (n + i) =
    den * (phase s f 1 / Y s 1 ^ pole f) - den * start s ^ (n + 1) * (phase s f (start s) / Y s (start s) ^ pole f) := by
  have := wt_cont hF hs f; have d0 := params.2.2.1
  --> this : Continuous (wt s f);  d0 : 0 < den
  rw [← integral_ev hF hs, intervalIntegral.integral_eq_sub_of_hasDerivAt
    (f := fun t => den * t ^ (n + 1) * (phase s f t / Y s t ^ pole f)) (fun t ht => ?_)
    (Continuous.intervalIntegrable (by unfold ev; fun_prop) _ _), one_pow, mul_one]
  --> t : ℝ;  ht : t ∈ Set.uIcc (start s) 1
  --> ⊢ HasDerivAt (fun t => den * t ^ (n + 1) * (phase s f t / Y s t ^ pole f)) (t ^ n * ev 5 (co s f n) t * wt s f t) t
  have ht := (start_abs s ht).2
  --> ht : |t| ≤ 1
  obtain ⟨-, -, X0, Y0⟩ := bottom hF hs ht
  --> X0 : 0 < x0 s + x1 s * t;  Y0 : 0 < Y s t
  have r := (X_has s t).fun_div (Y_has s t) Y0.ne'
  --> r : HasDerivAt (fun y => X s y / Y s y) ((half s * Y s t - X s t * -bend s) / Y s t ^ 2) t
  have p : HasDerivAt (phase s f) (phase s f t * _) t :=
    (((r.const_mul (linear f)).fun_add ((r.fun_pow 2).const_mul (square f))).fun_neg.div_const den).exp
  --> p : HasDerivAt (phase s f) (phase s f t * (-(linear f * ((half s * Y s t - X s t * -bend s) / Y s t ^ 2) + square f * (↑2 * (X s t / Y s t) ^ (2 - 1) * ((half s * Y s t - X s t * -bend s) / Y s t ^ 2))) / den)) t
  refine (((hasDerivAt_pow (n + 1) t).const_mul den).fun_mul (p.fun_div ((Y_has s t).fun_pow (pole f)) (by positivity))).congr_deriv ?_
  --> ⊢ den * (↑(n + 1) * t ^ (n + 1 - 1)) * (phase s f t / Y s t ^ pole f) + den * t ^ (n + 1) * ((phase s f t * (-(linear f * ((half s * Y s t - X s t * -bend s) / Y s t ^ 2) + square f * (↑2 * (X s t / Y s t) ^ (2 - 1) * ((half s * Y s t - X s t * -bend s) / Y s t ^ 2))) / den) * Y s t ^ pole f - phase s f t * (↑(pole f) * Y s t ^ (pole f - 1) * -bend s)) / (Y s t ^ pole f) ^ 2) = t ^ n * ev 5 (co s f n) t * wt s f t
  rw [wt, clamp_eq ht]
  --> ⊢ … = t ^ n * ev 5 (co s f n) t * (phase s f t / ((x0 s + x1 s * t) * Y s t ^ 4))
  obtain ⟨a, b⟩ | a : pole f = 2 ∧ square f = 0 ∨ pole f = 1 := by
    unfold pole square; split_ifs with h <;> simp; /-> h : f < 2  ⊢ f - 1 = 0 ∨ cN = 0 -/ omega
  all_goals
    simp [ev, sum_range_succ, co, coTable, recPart, recBase, xy, Nat.choose, a]
    field_simp
    try rw [b]
    simp only [X, Y, J]; ring

lemma push_eq (hs : s < S) (f steps n : ℕ) (c0 c1 c2 c3 : ℝ) (b : ℕ → ℝ) :
    ∑ j ∈ range 6, push s f j steps n c0 c1 c2 c3 (b j) * trueState s f (n + steps) j =
      leads s f n steps * endScale s f 0 * (c0 * mom s f n + c1 * mom s f (n + 1) + c2 * mom s f (n + 2) + c3 * mom s f (n + 3) +
        b 4 * (phase s f 1 / Y s 1 ^ pole f) + b 5 * (phase s f (start s) / Y s (start s) ^ pole f)) := by
  induction steps generalizing n c0 c1 c2 c3 b with
  | zero =>
    --> ⊢ ∑ j ∈ range 6, push s f j 0 n c0 c1 c2 c3 (b j) * trueState s f (n + 0) j = leads s f n 0 * endScale s f 0 * …
    obtain ⟨a, b, c, d⟩ := phase_ends hF hs f
    --> a : phase s f 1 = Real.exp (-exponent (s + 1) f / den)
    --> b : phase s f (start s) = Real.exp (-exponent s f / den);  c : 0 < Y s 1;  d : 0 < Y s (start s)
    --> ⊢ ∑ j ∈ range 6, push s f j 0 n c0 c1 c2 c3 (b✝ j) * trueState s f (n + 0) j = leads s f n 0 * endScale s f 0 * (… + b✝ 4 * (phase s f 1 / Y s 1 ^ pole f) + b✝ 5 * …)
    rw [sum_same fun j _ => by rw [push]]
    simp [sum_range_succ, trueState, leads, endScale, a, b]
    rw [show 1 - bend s = Y s 1 by simp [Y], ← Y]; field_simp
  | succ k ih =>
    --> k : ℕ
    --> ih : ∀ (n : ℕ) (c0 c1 c2 c3 : ℝ) (b : ℕ → ℝ), ∑ j ∈ range 6, push s f j k n c0 c1 c2 c3 (b j) * trueState s f (n + k) j = leads s f n k * endScale s f 0 * (c0 * mom s f n + c1 * mom s f (n + 1) + c2 * mom s f (n + 2) + c3 * mom s f (n + 3) + b 4 * (phase s f 1 / Y s 1 ^ pole f) + b 5 * (phase s f (start s) / Y s (start s) ^ pole f))
    --> ⊢ ∑ j ∈ range 6, push s f j (k + 1) n c0 c1 c2 c3 (b j) * trueState s f (n + (k + 1)) j = leads s f n (k + 1) * endScale s f 0 * …
    rw [sum_same fun j _ => by rw [push]]
    simp only [Nat.succ_ne_zero, if_false, Nat.add_sub_cancel]
    --> ⊢ ∑ x ∈ range 6, push s f x k (n + 1) (co s f n 0 * c1 - c0 * co s f n 1) (co s f n 0 * c2 - c0 * co s f n 2) (co s f n 0 * c3 - c0 * co s f n 3) (c0 * -co s f n 4) (if x < 4 then 0 else co s f n 0 * b x + c0 * if x = 4 then den else -den * start s ^ (n + 1)) * trueState s f (n + (k + 1)) x = …
    have l : leads s f n (k + 1) = leads s f (n + 1) k * co s f n 0 := by
      simp only [leads, prod_range_succ', add_zero, add_assoc, add_comm 1]
    rw [show n + (k + 1) = n + 1 + k by omega, ih, l]
    have := recurrence hF hs f n
    --> this : ∑ i ∈ range 5, co s f n i * mom s f (n + i) = den * (phase s f 1 / Y s 1 ^ pole f) - den * start s ^ (n + 1) * (phase s f (start s) / Y s (start s) ^ pole f)
    --> ⊢ (long)
    simp only [sum_range_succ, sum_range_zero, add_zero] at this
    --> this : 0 + co s f n 0 * mom s f n + co s f n 1 * mom s f (n + 1) + co s f n 2 * mom s f (n + 2) + co s f n 3 * mom s f (n + 3) + co s f n 4 * mom s f (n + 4) = …
    --> ⊢ (long)
    simp only [lt_irrefl, if_true, if_false, Nat.reduceLT, Nat.reduceEqDiff, add_assoc n, Nat.reduceAdd]
    linear_combination -leads s f (n + 1) k * endScale s f 0 * c0 * this

lemma gamma_eq (hs : s < S) (f q : ℕ) {i : ℕ} (hi : i ≤ K s) :
    ∑ j ∈ range 6, gamma s f q i j * trueState s f ((q + 1) * K s) j = common s f q * mom s f (q * K s + i) := by
  have := push_eq hF hs f (K s - i) (q * K s + i) 1 0 0 0 fun _ => 0
  --> this : ∑ j ∈ range 6, push s f j (K s - i) (q * K s + i) 1 0 0 0 0 * trueState s f (q * K s + i + (K s - i)) j = leads s f (q * K s + i) (K s - i) * endScale s f 0 * (1 * mom s f (q * K s + i) + 0 * mom s f (q * K s + i + 1) + 0 * mom s f (q * K s + i + 2) + 0 * mom s f (q * K s + i + 3) + 0 * (phase s f 1 / Y s 1 ^ pole f) + 0 * (phase s f (start s) / Y s (start s) ^ pole f))
  rw [show q * K s + i + (K s - i) = (q + 1) * K s by rw [add_mul]; omega] at this
  --> this : ∑ j ∈ range 6, … * trueState s f ((q + 1) * K s) j = …
  have l : leads s f (q * K s) (K s) = leads s f (q * K s) i * leads s f (q * K s + i) (K s - i) := by
    simp only [leads, add_assoc]; /-> ⊢ ∏ i ∈ range (K s), co s f (q * K s + i) 0 = (∏ i ∈ range i, co s f (q * K s + i) 0) * ∏ x ∈ range (K s - i), co s f (q * K s + (i + x)) 0 -/ rw [← prod_range_add fun i => co s f (q * K s + i) 0, Nat.add_sub_cancel' hi]
  simp only [gamma, mul_assoc, ← mul_sum, this, common, l]; /-> ⊢ leads s f (q * K s) i * (leads s f (q * K s + i) (K s - i) * (endScale s f 0 * (1 * mom s f (q * K s + i) + 0 * mom s f (q * K s + i + 1) + 0 * mom s f (q * K s + i + 2) + 0 * mom s f (q * K s + i + 3) + 0 * (phase s f 1 / Y s 1 ^ pole f) + 0 * (phase s f (start s) / Y s (start s) ^ pole f)))) = leads s f (q * K s) i * (leads s f (q * K s + i) (K s - i) * (endScale s f 0 * mom s f (q * K s + i))) -/ ring

lemma slot_eq (hs : s < S) (hf : f < 4) {q : ℕ} (hq : q < Q s f) :
    0 < divisor (top s f - q) ∧ divisor (top s f - q) = common s f q ∧ transfer (top s f - q) = gamma s f q := by
  facts; obtain ⟨a, b, c, d, -⟩ := fSlot s hs f hf q hq
  --> fToom : 0 < B ∧ (∀ v < 25, 0 < scale v) ∧ ∀ e < most, ∀ v < 25, nodes v ≤ e ∨ ∀ m < nodes v, ∑ x ∈ range (nodes v), pw v x e * lagrange v x m = if m = e then scale v else 0
  --> fFirst : 0 < S ∧ 0 < nl ∧ N S = 0 ∧ edge 0 = 0 ∧ mid 0 = 0 ∧ bend 0 = 0 ∧ 0 < sh 0 ∧ 0 < half 0 ∧ (∀ k < 3, ∑ l ∈ range nl, g 0 k l 0 = 1) ∧ (∀ c < 2, residual 0 c 0 = 0 ∧ ∑ l ∈ range nl, V 0 c l 0 = 0) ∧ ∑ l ∈ range (nl + 1), (u 0 0 l 0 - u 0 1 l 0) = 0
  --> fGeo : ∀ s < S, 0 < half (s + 1) ∧ 0 ≤ bend (s + 1) ∧ bend (s + 1) < 1 ∧ edge (s + 1) * (1 - bend s) = mid s + half s ∧ edge (s + 1) * (1 + bend (s + 1)) = mid (s + 1) - half (s + 1) ∧ half 0 ≤ edge (s + 1) ∧ lev s ≤ nl ∧ M s + 3 ≤ md s * B ∧ M s + 3 + N s ≤ nb s * B
  --> fExp : ∀ s < S, ∀ k < 3, ∑ n ∈ range (M s + 3), |gResidual s k n| ≤ den * J s * (1 - bend s) * eg s
  --> fExpJump : ∀ s < S - 1, ∀ k < 3, |∑ l ∈ range nl, (gAt s k l 1 - gAt (s + 1) k l (-1))| ≤ (eg (s + 1) - eg s) * edge (s + 1)
  --> fError : ∀ s < S, ∀ c < 2, error s c ≤ delta * Real.exp (kappa * edge s) ∧ ∑ l ∈ range (nl + 1), uNorm s c l ≤ 1
  --> fJump : (∀ s < S, ∀ c < 2, ∀ j < 3, |jump s c j| ≤ delta * kappa ^ j * Real.exp (kappa * edge (s + 1)) * (J s ^ j * J (s + 1) ^ j)) ∧ ∀ s < S - 1, ∀ c < 2, jump s c 0 = 0
  --> fCone : ∀ s < S, ∀ c < 2, ∀ i < if s = 0 then 513 else 1025, 2 / big + coneSlack s c ≤ ∑ n ∈ range 32, cone s c n * (1 - ↑i / 512) ^ n
  --> fReg : 0 < order ∧ regX 1 ≤ den ∧ ∀ i < registers, 0 ≤ regX i ∧ if i < 2 then regDefect i ≤ regErr i else factor i 0 < i ∧ factor i 1 < i ∧ regX i = regX (factor i 0) + regX (factor i 1) ∧ regDefect i + regErr (factor i 0) + (1 + regErr (factor i 0)) * regErr (factor i 1) ≤ regErr i
  --> fTop : ∀ s < S, ∀ f < 4, 4 ≤ K s ∧ (∀ i < 4, ceiling s f + |∑ l ∈ range nm, state s f (Q s f) i l| ≤ stateErr s f (Q s f) i) ∧ (Q s f = 0 ∨ ∀ j < 2, regOf (s + j) f < registers ∧ regX (regOf (s + j) f) = exponent (s + j) f)
  --> fSlot : ∀ s < S, ∀ f < 4, ∀ q < Q s f, slot (top s f - q) 0 = s ∧ slot (top s f - q) 1 = f ∧ slot (top s f - q) 2 = q ∧ 0 < divisor (top s f - q) ∧ ∀ i < 4, defect s f q i + ∑ j ∈ range 6, |transfer (top s f - q) i j| * stateErr s f (q + 1) j ≤ divisor (top s f - q) * stateErr s f q i
  --> fRadix : 2 * nl ≤ ne ∧ (∀ s < S, N s + 3 ≤ 1 * radix s 3 * radix s 2 * radix s 1 * radix s 0 ∧ ∀ i < 4, 0 < radix s i ∧ radix s i < 25) ∧ ∀ v < 25, ∀ x < v, ∀ m < 2 * v - 1, lagrange v (2 * v - 2 - x) m = if m % 2 = 0 then lagrange v x m else -lagrange v x m
  --> fBalance : |balance| / A + totalError S ≤ big ^ 5 * eps ^ 2 / 2 ∧ 100 * sN * den / A ≤ big ^ 2 ∧ |∑ l ∈ range ne, ((binding l - if l < nl then excess l else 0) - if l < 1 then kappa ^ 2 else 0)| ≤ delta
  --> fBig : 0 < sigma ∧ 2 * sigma ≤ kappa ∧ 100 ≤ big ∧ 100 * kappa ≤ big ∧ 100 * (U1 / mu) ≤ big ∧ 1 ≤ big * sigma ∧ 4 ≤ big * (kappa * sigma) ∧ edge S + 1 ≤ big ∧ Real.exp (sigma * (rOut + 2)) ≤ big ∧ |-depth + kappa ^ 2| ≤ kappa * sigma / 2 ∧ 2 ≤ rIn ∧ rIn ≤ rOut ∧ rOut + 2 < edge S
  --> fSmall : sN / sD / 41.47 * Real.exp (-mu * rIn) * (1 / (mu * rIn)) * (1 + 4 * 1 * (1 + 3 / (mu * rIn) + 3 / (mu * rIn) ^ 2)) + kappa / (rIn * (1 + rIn)) ≤ kappa * sigma / 2 ∧ big ^ 3 * eps ≤ Real.exp (-kappa * (rOut + 2)) ∧ Real.exp (-kappa * rOut) ≤ big ^ 4 * eps ∧ Real.exp (-kappa * (edge S - 2)) ≤ eps ∧ big ^ 20 * eps ^ 2 * Real.exp (kappa * rIn) ^ 2 ≤ gap
  --> a : slot (top s f - q) 0 = s;  b : slot (top s f - q) 1 = f;  c : slot (top s f - q) 2 = q
  --> d : 0 < divisor (top s f - q)
  exact ⟨d, by rw [divisor, a, b, c], by ext; /-> ⊢ transfer (top s f - q) x✝¹ x✝ = gamma s f q x✝¹ x✝ -/ rw [transfer, a, b, c]⟩

lemma state_close (hs : s < S) (hf : f < 4) (h0 : 0 < Q s f) {q : ℕ} (hq : q ≤ Q s f) :
    ∀ j < 6, |∑ l ∈ range nm, state s f q j l - trueState s f (q * K s) j| ≤ stateErr s f q j := by
  facts
  --> fToom : 0 < B ∧ (∀ v < 25, 0 < scale v) ∧ ∀ e < most, ∀ v < 25, nodes v ≤ e ∨ ∀ m < nodes v, ∑ x ∈ range (nodes v), pw v x e * lagrange v x m = if m = e then scale v else 0
  --> fFirst : 0 < S ∧ 0 < nl ∧ N S = 0 ∧ edge 0 = 0 ∧ mid 0 = 0 ∧ bend 0 = 0 ∧ 0 < sh 0 ∧ 0 < half 0 ∧ (∀ k < 3, ∑ l ∈ range nl, g 0 k l 0 = 1) ∧ (∀ c < 2, residual 0 c 0 = 0 ∧ ∑ l ∈ range nl, V 0 c l 0 = 0) ∧ ∑ l ∈ range (nl + 1), (u 0 0 l 0 - u 0 1 l 0) = 0
  --> fGeo : ∀ s < S, 0 < half (s + 1) ∧ 0 ≤ bend (s + 1) ∧ bend (s + 1) < 1 ∧ edge (s + 1) * (1 - bend s) = mid s + half s ∧ edge (s + 1) * (1 + bend (s + 1)) = mid (s + 1) - half (s + 1) ∧ half 0 ≤ edge (s + 1) ∧ lev s ≤ nl ∧ M s + 3 ≤ md s * B ∧ M s + 3 + N s ≤ nb s * B
  --> fExp : ∀ s < S, ∀ k < 3, ∑ n ∈ range (M s + 3), |gResidual s k n| ≤ den * J s * (1 - bend s) * eg s
  --> fExpJump : ∀ s < S - 1, ∀ k < 3, |∑ l ∈ range nl, (gAt s k l 1 - gAt (s + 1) k l (-1))| ≤ (eg (s + 1) - eg s) * edge (s + 1)
  --> fError : ∀ s < S, ∀ c < 2, error s c ≤ delta * Real.exp (kappa * edge s) ∧ ∑ l ∈ range (nl + 1), uNorm s c l ≤ 1
  --> fJump : (∀ s < S, ∀ c < 2, ∀ j < 3, |jump s c j| ≤ delta * kappa ^ j * Real.exp (kappa * edge (s + 1)) * (J s ^ j * J (s + 1) ^ j)) ∧ ∀ s < S - 1, ∀ c < 2, jump s c 0 = 0
  --> fCone : ∀ s < S, ∀ c < 2, ∀ i < if s = 0 then 513 else 1025, 2 / big + coneSlack s c ≤ ∑ n ∈ range 32, cone s c n * (1 - ↑i / 512) ^ n
  --> fReg : 0 < order ∧ regX 1 ≤ den ∧ ∀ i < registers, 0 ≤ regX i ∧ if i < 2 then regDefect i ≤ regErr i else factor i 0 < i ∧ factor i 1 < i ∧ regX i = regX (factor i 0) + regX (factor i 1) ∧ regDefect i + regErr (factor i 0) + (1 + regErr (factor i 0)) * regErr (factor i 1) ≤ regErr i
  --> fTop : ∀ s < S, ∀ f < 4, 4 ≤ K s ∧ (∀ i < 4, ceiling s f + |∑ l ∈ range nm, state s f (Q s f) i l| ≤ stateErr s f (Q s f) i) ∧ (Q s f = 0 ∨ ∀ j < 2, regOf (s + j) f < registers ∧ regX (regOf (s + j) f) = exponent (s + j) f)
  --> fSlot : ∀ s < S, ∀ f < 4, ∀ q < Q s f, slot (top s f - q) 0 = s ∧ slot (top s f - q) 1 = f ∧ slot (top s f - q) 2 = q ∧ 0 < divisor (top s f - q) ∧ ∀ i < 4, defect s f q i + ∑ j ∈ range 6, |transfer (top s f - q) i j| * stateErr s f (q + 1) j ≤ divisor (top s f - q) * stateErr s f q i
  --> fRadix : 2 * nl ≤ ne ∧ (∀ s < S, N s + 3 ≤ 1 * radix s 3 * radix s 2 * radix s 1 * radix s 0 ∧ ∀ i < 4, 0 < radix s i ∧ radix s i < 25) ∧ ∀ v < 25, ∀ x < v, ∀ m < 2 * v - 1, lagrange v (2 * v - 2 - x) m = if m % 2 = 0 then lagrange v x m else -lagrange v x m
  --> fBalance : |balance| / A + totalError S ≤ big ^ 5 * eps ^ 2 / 2 ∧ 100 * sN * den / A ≤ big ^ 2 ∧ |∑ l ∈ range ne, ((binding l - if l < nl then excess l else 0) - if l < 1 then kappa ^ 2 else 0)| ≤ delta
  --> fBig : 0 < sigma ∧ 2 * sigma ≤ kappa ∧ 100 ≤ big ∧ 100 * kappa ≤ big ∧ 100 * (U1 / mu) ≤ big ∧ 1 ≤ big * sigma ∧ 4 ≤ big * (kappa * sigma) ∧ edge S + 1 ≤ big ∧ Real.exp (sigma * (rOut + 2)) ≤ big ∧ |-depth + kappa ^ 2| ≤ kappa * sigma / 2 ∧ 2 ≤ rIn ∧ rIn ≤ rOut ∧ rOut + 2 < edge S
  --> fSmall : sN / sD / 41.47 * Real.exp (-mu * rIn) * (1 / (mu * rIn)) * (1 + 4 * 1 * (1 + 3 / (mu * rIn) + 3 / (mu * rIn) ^ 2)) + kappa / (rIn * (1 + rIn)) ≤ kappa * sigma / 2 ∧ big ^ 3 * eps ≤ Real.exp (-kappa * (rOut + 2)) ∧ Real.exp (-kappa * rOut) ≤ big ^ 4 * eps ∧ Real.exp (-kappa * (edge S - 2)) ≤ eps ∧ big ^ 20 * eps ^ 2 * Real.exp (kappa * rIn) ^ 2 ≤ gap
  obtain ⟨K4, last, regs⟩ := fTop s hs f hf
  --> K4 : 4 ≤ K s
  --> last : ∀ i < 4, ceiling s f + |∑ l ∈ range nm, state s f (Q s f) i l| ≤ stateErr s f (Q s f) i
  --> regs : Q s f = 0 ∨ ∀ j < 2, regOf (s + j) f < registers ∧ regX (regOf (s + j) f) = exponent (s + j) f
  have ends : ∀ q, ∀ j < 6, ¬j < 4 → |∑ l ∈ range nm, state s f q j l - trueState s f (q * K s) j| ≤ stateErr s f q j := by
    intro q j hj h
    --> hq : q✝ ≤ Q s f;  j : ℕ;  hj : j < 6;  h : ¬j < 4
    obtain ⟨a, b⟩ := regs.resolve_left h0.ne' (5 - j) (by omega)
    --> a : regOf (s + (5 - j)) f < registers;  b : regX (regOf (s + (5 - j)) f) = exponent (s + (5 - j)) f
    simp only [state, trueState, stateErr, h, if_false, endLimb, show s + 5 - j = s + (5 - j) by omega, ← b]
    --> ⊢ |∑ l ∈ range nm, reg (regOf (s + (5 - j)) f) l - Real.exp (-regX (regOf (s + (5 - j)) f) / den)| ≤ regErr (regOf (s + (5 - j)) f)
    exact reg_close hF a
  induction hq using Nat.decreasingInduction with
  | self =>
    --> ⊢ ∀ j < 6, |∑ l ∈ range nm, state s f (Q s f) j l - trueState s f (Q s f * K s) j| ≤ stateErr s f (Q s f) j
    intro j hj; by_cases h : j < 4
    --> j : ℕ;  hj : j < 6;  h : j < 4
    · exact (abs_sub_le' le_rfl (state_le hF hs f _ hj)).trans ((add_comm _ _).trans_le (last j h))
    --> j : ℕ;  hj : j < 6;  h : ¬j < 4
    · exact ends _ j hj h
  | of_succ q hq ih =>
    --> hq : q < Q s f
    --> ih : ∀ j < 6, |∑ l ∈ range nm, state s f (q + 1) j l - trueState s f ((q + 1) * K s) j| ≤ stateErr s f (q + 1) j
    intro i hi; by_cases h : i < 4
    swap; /-> i : ℕ;  hi : i < 6;  h : ¬i < 4  ⊢ |∑ l ∈ range nm, state s f q i l - trueState s f (q * K s) i| ≤ stateErr s f q i -/ exact ends _ i hi h
    --> i : ℕ;  hi : i < 6;  h : i < 4
    --> ⊢ |∑ l ∈ range nm, state s f q i l - trueState s f (q * K s) i| ≤ stateErr s f q i
    obtain ⟨d0, ed, et⟩ := slot_eq hF hs hf hq
    --> d0 : 0 < divisor (top s f - q);  ed : divisor (top s f - q) = common s f q
    --> et : transfer (top s f - q) = gamma s f q
    refine le_of_mul_le_mul_left (le_trans ?_ ((fSlot s hs f hf q hq).2.2.2.2 i h)) d0
    --> ⊢ divisor (top s f - q) * … ≤ defect s f q i + ∑ j ∈ range 6, |transfer (top s f - q) i j| * stateErr s f (q + 1) j
    refine le_of_eq_of_le ?_ (abs_sub_le' (le_of_eq (defect.eq_1 s f q i).symm) (abs_sum_le fun j hj => abs_mul_le le_rfl (ih j hj)))
    --> ⊢ … = |∑ l ∈ range nm, (∑ j ∈ range 6, transfer (top s f - q) i j * state s f (q + 1) j l - divisor (top s f - q) * state s f q i l) - ∑ i_1 ∈ range 6, transfer (top s f - q) i i_1 * (∑ l ∈ range nm, state s f (q + 1) i_1 l - trueState s f ((q + 1) * K s) i_1)|
    rw [← abs_of_pos d0, ← abs_mul, abs_of_pos d0, ← abs_neg]; congr 1
    --> ⊢ -(divisor (top s f - q) * (∑ l ∈ range nm, state s f q i l - trueState s f (q * K s) i)) = …
    simp only [sum_sub_distrib, mul_sub]; rw [sum_comm (s := range nm)]
    --> ⊢ -(divisor (top s f - q) * ∑ l ∈ range nm, state s f q i l - divisor (top s f - q) * trueState s f (q * K s) i) = ∑ y ∈ range 6, ∑ x ∈ range nm, transfer (top s f - q) i y * state s f (q + 1) y x - ∑ x ∈ range nm, divisor (top s f - q) * state s f q i x - (∑ x ∈ range 6, transfer (top s f - q) i x * ∑ l ∈ range nm, state s f (q + 1) x l - ∑ x ∈ range 6, transfer (top s f - q) i x * trueState s f ((q + 1) * K s) x)
    simp only [← mul_sum, et, gamma_eq hF hs f q (by omega : i ≤ K s), ed]
    --> ⊢ -(common s f q * ∑ l ∈ range nm, state s f q i l - common s f q * trueState s f (q * K s) i) = ∑ x ∈ range 6, gamma s f q i x * ∑ i ∈ range nm, state s f (q + 1) x i - common s f q * ∑ l ∈ range nm, state s f q i l - (∑ x ∈ range 6, gamma s f q i x * … - common s f q * mom s f (q * K s + i))
    rw [trueState, if_pos h]; /-> ⊢ -(… - …) = ∑ x ∈ range 6, gamma s f q i x * ∑ i ∈ range nm, state s f (q + 1) x i - common s f q * ∑ l ∈ range nm, state s f q i l - (∑ x ∈ range 6, gamma s f q i x * ∑ l ∈ range nm, state s f (q + 1) x l - common s f q * mom s f (q * K s + i)) -/ ring

/-- The error bound for the sum of a polynomial's coefficients times the moments. -/
lemma distance_le (hs : s < S) (hf : f < 4) {used blocks levels : ℕ} (h1 : used ≤ blocks) (h2 : used ≤ Q s f) (h3 : levels ≤ ne)
    (a : ℕ → ℕ → ℝ) (cl : ℕ → ℝ) (block rounded : ℕ → ℕ → ℕ → ℝ)
    (hb : ∀ q < used, ∀ j k, block q j k = ∑ n ∈ range (K s), gamma s f q n j * a k (q * K s + n)) :
    |(∫ t in start s..1, ev (blocks * K s) (fun n => ∑ k ∈ range levels, a k n) t * wt s f t) - ∑ k ∈ range ne, cl k| ≤
      |∑ k ∈ range (ne + nm), ((if k < ne then -cl k else 0) + ∑ m ∈ range ne, ∑ l ∈ range nm,
        if m + l = k then ∑ q ∈ range used, ∑ j ∈ range 6, rounded q j m * state s f (q + 1) j l else 0)| +
      ∑ q ∈ range used, ∑ j ∈ range 6, (|∑ k ∈ range ne, ((if k < levels then block q j k else 0) - divisor (top s f - q) * rounded q j k)| /
        divisor (top s f - q) * ceiling s f + |∑ k ∈ range ne, rounded q j k| * stateErr s f (q + 1) j) +
      (∑ n ∈ range ((blocks - used) * K s), |∑ k ∈ range levels, a k (used * K s + n)|) * ceiling s f := by
  have int := integral_ev hF hs f 0 (blocks * K s) fun n => ∑ k ∈ range levels, a k n
  --> int : ∫ (t : ℝ) in start s..1, t ^ 0 * ev (blocks * K s) (fun n => ∑ k ∈ range levels, a k n) t * wt s f t = ∑ i ∈ range (blocks * K s), (∑ k ∈ range levels, a k i) * mom s f (0 + i)
  simp only [pow_zero, one_mul, zero_add] at int
  --> int : ∫ (t : ℝ) in start s..1, … * wt s f t = ∑ x ∈ range (blocks * K s), (∑ k ∈ range levels, a k x) * mom s f x
  rw [int, sum_mul (range ((blocks - used) * K s))]
  --> ⊢ |∑ x ∈ range (blocks * K s), (∑ k ∈ range levels, a k x) * mom s f x - ∑ k ∈ range ne, cl k| ≤ … + ∑ i ∈ range ((blocks - used) * K s), |∑ k ∈ range levels, a k (used * K s + i)| * ceiling s f
  refine le_of_eq_of_le ?_ (abs_add_le' (abs_add_le' le_rfl (abs_sum_le fun q hq => abs_sum_le fun j hj => abs_sub_le'
    (abs_mul_le ((abs_div _ _).trans (congrArg _ (abs_of_pos (slot_eq hF hs hf (hq.trans_le h2)).1))).le (state_le hF hs f ((q + 1) * K s) hj))
    (abs_mul_le le_rfl (state_close hF hs hf (by omega) (by omega : q + 1 ≤ _) j hj))))
    (abs_sum_le fun n _ => abs_mul_le le_rfl (state_le hF hs f (used * K s + n) (j := 0) (by omega))))
  congr 1
  rw [show blocks * K s = used * K s + (blocks - used) * K s by rw [← add_mul, Nat.add_sub_cancel' h1], sum_range_add, sum_blocks,
    add_sub_right_comm]
  refine congrArg₂ _ ?_ rfl
  rw [sum_add_distrib, sum_below (by omega), sum_levels _ (by omega), sum_neg_distrib, sub_eq_neg_add, add_assoc]; congr 1
  rw [sum_same (n := ne) fun m _ => sum_comm, sum_comm (s := range ne), ← sum_add_distrib]; refine sum_same fun q hq => ?_
  --> q : ℕ;  hq : q < used  ⊢ (long)
  rw [sum_same (n := ne) fun m _ => sum_comm, sum_comm (s := range ne), ← sum_add_distrib]
  obtain ⟨d0, ed, -⟩ := slot_eq hF hs hf (hq.trans_le h2)
  --> d0 : 0 < divisor (top s f - q);  ed : divisor (top s f - q) = common s f q  ⊢ (long)
  trans ∑ j ∈ range 6, (∑ k ∈ range levels, block q j k) * trueState s f ((q + 1) * K s) j / divisor (top s f - q)
  --> ⊢ ∑ i ∈ range (K s), (∑ k ∈ range levels, a k (q * K s + i)) * mom s f (q * K s + i) = ∑ j ∈ range 6, (∑ k ∈ range levels, block q j k) * trueState s f ((q + 1) * K s) j / divisor (top s f - q)
  · rw [← sum_div, eq_div_iff d0.ne', ed]; simp only [hb q hq]
    --> ⊢ (∑ i ∈ range (K s), …) * common s f q = ∑ x ∈ range 6, (∑ x_1 ∈ range levels, ∑ n ∈ range (K s), gamma s f q n x * a x_1 (q * K s + n)) * trueState s f ((q + 1) * K s) x
    rw [sum_same (n := 6) fun j _ => by rw [sum_comm, sum_mul], sum_comm, sum_mul]; refine sum_same fun n hn => ?_
    --> n : ℕ;  hn : n < K s
    --> ⊢ (∑ k ∈ range levels, a k (q * K s + n)) * mom s f (q * K s + n) * common s f q = ∑ x ∈ range 6, (∑ x_1 ∈ range levels, …) * trueState s f ((q + 1) * K s) x
    rw [mul_assoc, mul_comm _ (common s f q), ← gamma_eq hF hs f q hn.le, mul_sum]
    --> ⊢ ∑ i ∈ range 6, … * (gamma s f q n i * trueState s f ((q + 1) * K s) i) = …
    exact sum_same fun j _ => by rw [← mul_sum]; /-> j : ℕ;  x✝ : j < 6  ⊢ … * (gamma s f q n j * trueState s f ((q + 1) * K s) j) = (gamma s f q n j * ∑ i ∈ range levels, a i (q * K s + n)) * trueState s f ((q + 1) * K s) j -/ ring
  refine sum_same fun j _ => ?_
  --> j : ℕ;  x✝ : j < 6
  --> ⊢ (∑ k ∈ range levels, block q j k) * trueState s f ((q + 1) * K s) j / divisor (top s f - q) = ∑ x ∈ range ne, ∑ x_1 ∈ range nm, rounded q j x * state s f (q + 1) j x_1 + ((∑ k ∈ range ne, …) / divisor (top s f - q) * trueState s f ((q + 1) * K s) j - (∑ k ∈ range ne, rounded q j k) * (∑ l ∈ range nm, state s f (q + 1) j l - trueState s f ((q + 1) * K s) j))
  rw [← sum_mul_sum, sum_sub_distrib, sum_below h3, ← mul_sum]; field_simp; /-> ⊢ … = (divisor (top s f - q) * ∑ i ∈ range ne, rounded q j i) * ∑ j_1 ∈ range nm, state s f (q + 1) j j_1 + (trueState s f ((q + 1) * K s) j * (∑ k ∈ range levels, block q j k - divisor (top s f - q) * ∑ i ∈ range ne, rounded q j i) - (divisor (top s f - q) * ∑ i ∈ range ne, rounded q j i) * (∑ j_1 ∈ range nm, state s f (q + 1) j j_1 - trueState s f ((q + 1) * K s) j)) -/ ring

lemma mirror {b m : ℕ} (hb : b < 25) (hm : m < 2 * b - 1) (a : ℕ → ℝ) :
    (∑ x ∈ range (b - 1), lagrange b x m * if m % 2 = 0 then a x + a (2 * b - 2 - x) else a x - a (2 * b - 2 - x)) +
      lagrange b (b - 1) m * a (b - 1) = ∑ x ∈ range (2 * b - 1), lagrange b x m * a x := by
  have h : ∀ x < b, lagrange b (2 * b - 2 - x) m = if m % 2 = 0 then lagrange b x m else -lagrange b x m := by
    facts; exact fun x hx => fRadix.2.2 b hb x hx m hm
  conv_rhs => rw [show 2 * b - 1 = b - 1 + 1 + (b - 1) by omega, sum_range_add, sum_range_succ, add_right_comm,
    ← sum_range_reflect (fun x => lagrange b (b - 1 + 1 + x) m * a (b - 1 + 1 + x)), ← sum_add_distrib]
  --> ⊢ … = ∑ x ∈ range (b - 1), (lagrange b x m * a x + lagrange b (b - 1 + 1 + (b - 1 - 1 - x)) m * a (b - 1 + 1 + (b - 1 - 1 - x))) + lagrange b (b - 1) m * a (b - 1)
  congr 1; refine sum_same fun x hx => ?_
  --> x : ℕ;  hx : x < b - 1  ⊢ (lagrange b x m * …) = lagrange b x m * a x + …
  rw [show b - 1 + 1 + (b - 1 - 1 - x) = 2 * b - 2 - x by omega, h x (by omega)]; /-> ⊢ … = lagrange b x m * a x + (if m % 2 = 0 then lagrange b x m else -lagrange b x m) * a (2 * b - 2 - x) -/ split_ifs <;> ring

/-- One level of Toom's method for a sum of squares. -/
lemma toom {b len levels nv : ℕ} (hb : 0 < b ∧ b < 25) (hl : 0 < len) {c : ℝ} {w : ℕ → ℝ}
    (f f' : ℕ → ℕ → ℕ → ℕ → ℝ) (a a' : ℕ → ℕ → ℕ → ℝ)
    (hf : ∀ v l p n, f' v l p n = ∑ i ∈ range b, pw b (p % (2 * b - 1)) i * f v l (p / (2 * b - 1)) (n * b + i))
    (ha : ∀ k p n, a k p n = ∑ e ∈ range 2, if e ≤ n / b ∧ n / b - e < 2 * len - 1 ∧ e * b + n % b < 2 * b - 1 then
      (∑ x ∈ range (b - 1), lagrange b x (e * b + n % b) *
        if (e * b + n % b) % 2 = 0 then a' k (p * (2 * b - 1) + x) (n / b - e) + a' k (p * (2 * b - 1) + (2 * b - 2 - x)) (n / b - e)
        else a' k (p * (2 * b - 1) + x) (n / b - e) - a' k (p * (2 * b - 1) + (2 * b - 2 - x)) (n / b - e)) +
      lagrange b (b - 1) (e * b + n % b) * a' k (p * (2 * b - 1) + (b - 1)) (n / b - e) else 0)
    (h : ∀ p t, ∑ k ∈ range levels, ev (2 * len - 1) (a' k p) t = c * ∑ v ∈ range nv, w v * (∑ l ∈ range nl, ev len (f' v l p) t) ^ 2)
    (p : ℕ) (t : ℝ) : ∑ k ∈ range levels, ev (2 * (len * b) - 1) (a k p) t =
      c * scale b * ∑ v ∈ range nv, w v * (∑ l ∈ range nl, ev (len * b) (f v l p) t) ^ 2 := by
  replace ha := fun k p n => (ha k p n).trans (sum_same fun e _ => if_ctx_congr Iff.rfl
    (fun g => mirror hF hb.2 g.2.2 fun x => a' k (p * (2 * b - 1) + x) (n / b - e)) fun _ => rfl)
  --> ha : ∀ (k p n : ℕ), a k p n = ∑ i ∈ range 2, if i ≤ n / b ∧ n / b - i < 2 * len - 1 ∧ i * b + n % b < 2 * b - 1 then ∑ x ∈ range (2 * b - 1), lagrange b x (i * b + n % b) * a' k (p * (2 * b - 1) + x) (n / b - i) else 0
  have hn : nodes b = 2 * b - 1 := if_neg hb.1.ne'
  obtain ⟨m, hm⟩ : ∃ m, 2 * len = m + 1 := ⟨2 * len - 1, by omega⟩
  rw [hm, Nat.add_sub_cancel] at ha h
  --> h : ∀ (p : ℕ) (t : ℝ), ∑ k ∈ range levels, ev m (a' k p) t = …
  --> ha : ∀ (k p n : ℕ), a k p n = ∑ i ∈ range 2, if i ≤ n / b ∧ n / b - i < m ∧ i * b + n % b < 2 * b - 1 then … else 0
  have e1 : ∀ k, ev (2 * (len * b) - 1) (a k p) t =
      ∑ x ∈ range (2 * b - 1), ev (2 * b - 1) (lagrange b x) t * ev m (a' k (p * (2 * b - 1) + x)) (t ^ b) := by
    intro k
    --> k : ℕ
    have z : a k p (m * b + (b - 1)) = 0 := by
      rw [ha, (div_mod (by omega) m).1, (div_mod (by omega) m).2, sum_range_succ, sum_range_one, if_neg (by omega), if_neg (by omega), add_zero]
    trans ev (m * b + (b - 1) + 1) (a k p) t
    --> ⊢ ev (2 * (len * b) - 1) (a k p) t = ev (m * b + (b - 1) + 1) (a k p) t
    · rw [ev, ev, sum_range_succ, z, zero_mul, add_zero, ← mul_assoc, hm, add_mul]; congr 2; /-> ⊢ m * b + 1 * b - 1 = m * b + (b - 1) -/ omega
    --> ⊢ ev (m * b + (b - 1) + 1) (a k p) t = …
    rw [show m * b + (b - 1) + 1 = (m + 1) * b by rw [add_mul]; omega, ev, sum_blocks]
    --> ⊢ ∑ q ∈ range (m + 1), ∑ i ∈ range b, a k p (q * b + i) * t ^ (q * b + i) = …
    trans ∑ j ∈ range (2 * b), if j < 2 * b - 1 then ∑ q ∈ range m,
      (∑ x ∈ range (2 * b - 1), lagrange b x j * a' k (p * (2 * b - 1) + x) q) * t ^ (q * b + j) else 0
    --> ⊢ … = ∑ j ∈ range (2 * b), if j < 2 * b - 1 then ∑ q ∈ range m, (∑ x ∈ range (2 * b - 1), lagrange b x j * a' k (p * (2 * b - 1) + x) q) * t ^ (q * b + j) else 0
    · rw [sum_blocks _ 2, sum_comm, sum_comm (s := range 2)]; refine sum_same fun i hi => ?_
      --> i : ℕ;  hi : i < b
      --> ⊢ ∑ x ∈ range (m + 1), a k p (x * b + i) * t ^ (x * b + i) = ∑ x ∈ range 2, if x * b + i < 2 * b - 1 then ∑ q ∈ range m, (∑ x_1 ∈ range (2 * b - 1), lagrange b x_1 (x * b + i) * a' k (p * (2 * b - 1) + x_1) q) * t ^ (q * b + (x * b + i)) else 0
      simp only [ha, div_mod hi, sum_mul (range 2)]; rw [sum_comm]; refine sum_same fun e he => ?_
      --> e : ℕ;  he : e < 2
      --> ⊢ ∑ x ∈ range (m + 1), (if e ≤ x ∧ x - e < m ∧ e * b + i < 2 * b - 1 then ∑ x_1 ∈ range (2 * b - 1), lagrange b x_1 (e * b + i) * a' k (p * (2 * b - 1) + x_1) (x - e) else 0) * t ^ (x * b + i) = if e * b + i < 2 * b - 1 then ∑ q ∈ range m, (∑ x ∈ range (2 * b - 1), lagrange b x (e * b + i) * a' k (p * (2 * b - 1) + x) q) * t ^ (q * b + (e * b + i)) else 0
      by_cases g : e * b + i < 2 * b - 1
      swap; /-> g : ¬e * b + i < 2 * b - 1 -/ simp [g]
      --> g : e * b + i < 2 * b - 1
      simp only [g, and_true, if_true]
      --> ⊢ ∑ x ∈ range (m + 1), (if e ≤ x ∧ x - e < m then … else 0) * t ^ (x * b + i) = …
      interval_cases e
      --> he : 0 < 2;  g : 0 * b + i < 2 * b - 1
      --> ⊢ ∑ x ∈ range (m + 1), (if 0 ≤ x ∧ x - 0 < m then ∑ x_1 ∈ range (2 * b - 1), lagrange b x_1 (0 * b + i) * a' k (p * (2 * b - 1) + x_1) (x - 0) else 0) * t ^ (x * b + i) = ∑ q ∈ range m, (∑ x ∈ range (2 * b - 1), lagrange b x (0 * b + i) * a' k (p * (2 * b - 1) + x) q) * t ^ (q * b + (0 * b + i))
      · rw [sum_range_succ, if_neg (by omega), zero_mul (t ^ _), add_zero]; /-> ⊢ ∑ x ∈ range m, … = … -/ exact sum_same fun q hq => by simp [hq]
      --> he : 1 < 2;  g : 1 * b + i < 2 * b - 1
      --> ⊢ ∑ x ∈ range (m + 1), (if 1 ≤ x ∧ x - 1 < m then ∑ x_1 ∈ range (2 * b - 1), lagrange b x_1 (1 * b + i) * a' k (p * (2 * b - 1) + x_1) (x - 1) else 0) * t ^ (x * b + i) = ∑ q ∈ range m, (∑ x ∈ range (2 * b - 1), lagrange b x (1 * b + i) * a' k (p * (2 * b - 1) + x) q) * t ^ (q * b + (1 * b + i))
      · rw [sum_range_succ', if_neg (by omega), zero_mul, add_zero]; /-> ⊢ ∑ k_1 ∈ range m, (if 1 ≤ k_1 + 1 ∧ k_1 + 1 - 1 < m then ∑ x ∈ range (2 * b - 1), lagrange b x (1 * b + i) * a' k (p * (2 * b - 1) + x) (k_1 + 1 - 1) else 0) * t ^ ((k_1 + 1) * b + i) = … -/ exact sum_same fun q hq => by simp [hq, add_mul, add_assoc]
    --> ⊢ (∑ j ∈ range (2 * b), if j < 2 * b - 1 then ∑ q ∈ range m, (∑ x ∈ range (2 * b - 1), lagrange b x j * a' k (p * (2 * b - 1) + x) q) * t ^ (q * b + j) else 0) = …
    rw [sum_below (by omega)]; simp only [ev, sum_mul_sum]
    --> ⊢ ∑ k_1 ∈ range (2 * b - 1), ∑ q ∈ range m, (∑ x ∈ range (2 * b - 1), lagrange b x k_1 * a' k (p * (2 * b - 1) + x) q) * t ^ (q * b + k_1) = ∑ x ∈ range (2 * b - 1), ∑ i ∈ range (2 * b - 1), ∑ j ∈ range m, lagrange b x i * t ^ i * (a' k (p * (2 * b - 1) + x) j * (t ^ b) ^ j)
    conv_rhs => rw [sum_comm]
    --> ⊢ … = ∑ y ∈ range (2 * b - 1), ∑ x ∈ range (2 * b - 1), ∑ j ∈ range m, lagrange b x y * t ^ y * …
    refine sum_same fun j _ => ?_; rw [sum_comm]; refine sum_same fun q _ => ?_
    --> j : ℕ;  x✝¹ : j < 2 * b - 1;  q : ℕ;  x✝ : q < m
    --> ⊢ (∑ x ∈ range (2 * b - 1), lagrange b x j * a' k (p * (2 * b - 1) + x) q) * t ^ (q * b + j) = ∑ x ∈ range (2 * b - 1), lagrange b x j * t ^ j * (a' k (p * (2 * b - 1) + x) q * (t ^ b) ^ q)
    rw [sum_mul]; /-> ⊢ ∑ i ∈ range (2 * b - 1), lagrange b i j * a' k (p * (2 * b - 1) + i) q * t ^ (q * b + j) = … -/ exact sum_same fun x _ => by ring
  obtain ⟨g, hg⟩ : ∃ g : ℕ → ℕ → ℝ, ∀ v z, ∑ l ∈ range nl, ∑ n ∈ range len, ∑ i ∈ range b, z ^ i * f v l p (n * b + i) * (t ^ b) ^ n = ev b (g v) z := by
    refine ⟨fun v i => ∑ l ∈ range nl, ∑ n ∈ range len, f v l p (n * b + i) * (t ^ b) ^ n, fun v z => ?_⟩
    --> v : ℕ;  z : ℝ
    --> ⊢ … = ev b ((fun v i => ∑ l ∈ range nl, ∑ n ∈ range len, f v l p (n * b + i) * (t ^ b) ^ n) v) z
    rw [sum_same fun _ _ => sum_comm, sum_comm]; simp only [ev, sum_mul]
    --> ⊢ ∑ y ∈ range b, ∑ x ∈ range nl, ∑ x_1 ∈ range len, z ^ y * f v x p (x_1 * b + y) * (t ^ b) ^ x_1 = ∑ x ∈ range b, ∑ x_1 ∈ range nl, ∑ i ∈ range len, f v x_1 p (i * b + x) * (t ^ b) ^ i * z ^ x
    exact sum_same fun _ _ => sum_same fun _ _ => sum_same fun _ _ => by ring
  simp only [e1]; rw [sum_comm]; simp only [← mul_sum, h]; simp only [mul_sum (range nv)]; rw [sum_comm]; refine sum_same fun v _ => ?_
  --> v : ℕ;  x✝ : v < nv
  --> ⊢ ∑ x ∈ range (2 * b - 1), ev (2 * b - 1) (lagrange b x) t * (c * (w v * (∑ l ∈ range nl, ev len (f' v l (p * (2 * b - 1) + x)) (t ^ b)) ^ 2)) = c * scale b * (w v * …)
  have e2 : ∑ l ∈ range nl, ev (len * b) (f v l p) t = ev b (g v) t := by
    rw [← hg]; refine sum_same fun _ _ => ?_; rw [ev, sum_blocks]; /-> x✝ : x✝¹ < nl  ⊢ ∑ q ∈ range len, ∑ i ∈ range b, f v x✝¹ p (q * b + i) * t ^ (q * b + i) = ∑ n ∈ range len, ∑ i ∈ range b, t ^ i * f v x✝¹ p (n * b + i) * (t ^ b) ^ n -/ exact sum_same fun _ _ => sum_same fun _ _ => by ring
  have e3 : ∀ x < 2 * b - 1, ∑ l ∈ range nl, ev len (f' v l (p * (2 * b - 1) + x)) (t ^ b) = ev b (g v) (node b x) := fun x hx => by
    --> x : ℕ;  hx : x < 2 * b - 1
    --> ⊢ ∑ l ∈ range nl, ev len (f' v l (p * (2 * b - 1) + x)) (t ^ b) = ev b (g v) (node b x)
    rw [← hg]; /-> ⊢ … = ∑ l ∈ range nl, ∑ n ∈ range len, ∑ i ∈ range b, node b x ^ i * f v l p (n * b + i) * (t ^ b) ^ n -/ simp only [ev, hf, div_mod hx, sum_mul, pw]
  rw [e2, sum_same fun x hx => by rw [e3 x hx]]
  --> ⊢ ∑ i ∈ range (2 * b - 1), ev (2 * b - 1) (lagrange b i) t * (c * (w v * ev b (g v) (node b i) ^ 2)) = c * scale b * (w v * ev b (g v) t ^ 2)
  simp only [sq, ev.eq_1 b, sum_mul_sum]; simp only [mul_sum]
  --> ⊢ ∑ x ∈ range (2 * b - 1), ∑ x_1 ∈ range b, ∑ i ∈ range b, ev (2 * b - 1) (lagrange b x) t * (c * (w v * (g v x_1 * node b x ^ x_1 * (g v i * node b x ^ i)))) = ∑ x ∈ range b, ∑ i ∈ range b, c * scale b * (w v * (g v x * t ^ x * (g v i * t ^ i)))
  rw [sum_comm]; refine sum_same fun i hi => ?_; rw [sum_comm]; refine sum_same fun j hj => ?_
  --> i : ℕ;  hi : i < b;  j : ℕ;  hj : j < b
  --> ⊢ ∑ x ∈ range (2 * b - 1), ev (2 * b - 1) (lagrange b x) t * (c * (w v * (g v i * node b x ^ i * (g v j * node b x ^ j)))) = c * scale b * (w v * (g v i * t ^ i * (g v j * t ^ j)))
  have := interpolate hF hb.2 (e := i + j) (by omega) fun m => t ^ m
  --> this : ∑ x ∈ range (nodes b), node b x ^ (i + j) * ∑ m ∈ range (nodes b), lagrange b x m * t ^ m = scale b * t ^ (i + j)
  rw [hn] at this
  --> this : ∑ x ∈ range (2 * b - 1), node b x ^ (i + j) * ∑ m ∈ range (2 * b - 1), lagrange b x m * t ^ m = scale b * t ^ (i + j)
  trans c * w v * g v i * g v j * (scale b * t ^ (i + j))
  --> ⊢ … = c * w v * g v i * g v j * (scale b * t ^ (i + j))
  · rw [← this, mul_sum]; /-> ⊢ … = ∑ i_1 ∈ range (2 * b - 1), c * w v * g v i * g v j * (node b i_1 ^ (i + j) * ∑ m ∈ range (2 * b - 1), lagrange b i_1 m * t ^ m) -/ exact sum_same fun _ _ => by rw [ev]; /-> x✝ : x✝¹ < 2 * b - 1  ⊢ (∑ i ∈ range (2 * b - 1), lagrange b x✝¹ i * t ^ i) * (c * (w v * (g v i * node b x✝¹ ^ i * (g v j * node b x✝¹ ^ j)))) = c * w v * g v i * g v j * (node b x✝¹ ^ (i + j) * ∑ m ∈ range (2 * b - 1), lagrange b x✝¹ m * t ^ m) -/ ring
  --> ⊢ c * w v * g v i * g v j * (scale b * t ^ (i + j)) = c * scale b * (w v * (g v i * t ^ i * (g v j * t ^ j)))
  · ring

end Link
end Numerics
end

/-! ## 8. The energy of the pieces, and the two bounds. -/

noncomputable section
namespace Numerics
open Deuteron Finset

def Root (s stage v : ℕ) (t : ℝ) : ℝ :=
  if stage = 1 then u0 s v t else if v = 2 then 2 * J s * Y s t * (u0 s 0 t - u0 s 1 t) else
    X s t * (Y s t ^ 2 * u1 s v t - kappa * J s * u0 s v t)

def Job (s stage i : ℕ) (t : ℝ) : ℝ :=
  ∑ o ∈ range (1 + stage), ev 4 (cubic s (stage + i) o) t *
    ∑ v ∈ range (3 - 2 * stage), (1 + v % 2 : ℕ) * Root s stage (o + v) t ^ 2

lemma square_sum (f : ℕ → ℝ) (w n : ℕ) :
    ∑ m ∈ range n, ∑ l ∈ range n, (if l < m then 0 else f m * f l * ((if m = l then 1 else 2) * w : ℕ)) = w * (∑ l ∈ range n, f l) ^ 2 := by
  apply mul_left_cancel₀ two_ne_zero
  --> ⊢ (2 * ∑ m ∈ range n, …) = 2 * (↑w * (∑ l ∈ range n, f l) ^ 2)
  rw [two_mul]; nth_rw 1 [sum_comm]
  --> ⊢ ((∑ y ∈ range n, ∑ x ∈ range n, if y < x then 0 else f x * f y * ↑((if x = y then 1 else 2) * w)) + …) = 2 * (↑w * (∑ l ∈ range n, f l) ^ 2)
  rw [sq, sum_mul_sum]; simp only [← sum_add_distrib, mul_sum]
  --> ⊢ ∑ x ∈ range n, ∑ x_1 ∈ range n, ((if x < x_1 then 0 else f x_1 * f x * ↑((if x_1 = x then 1 else 2) * w)) + if x_1 < x then 0 else f x * f x_1 * ↑((if x = x_1 then 1 else 2) * w)) = ∑ x ∈ range n, ∑ i ∈ range n, 2 * (↑w * (f x * f i))
  exact sum_same fun m _ => sum_same fun l _ => by split_ifs <;> first | omega | (push_cast; ring)

section Link
variable (hF : Facts) {s : ℕ}
include hF

lemma root_eq {n : ℕ} (hn : N s + 3 ≤ n) (stage v : ℕ) (t : ℝ) :
    ∑ l ∈ range nl, ev n (root s stage v l) t = Root s stage v t := by
  have nl0 : 0 < nl := hF.2.1.2.1
  have p := fun c l => ((u_poly s c l).add ((u_poly s c nl).smul (if l = nl - 1 then 1 else 0))).cast
    (f' := merged s c l) (m := N s) (by omega) (fun _ => by simp [merged]) fun _ => rfl
  --> p : ∀ (c l : ℕ), Poly (N s) (merged s c l) fun x => ev (N s) (u s c l) x + (if l = nl - 1 then 1 else 0) * ev (N s) (u s c nl) x
  have q := fun c l => ((du_poly s c l).add ((du_poly s c nl).smul (if l = nl - 1 then 1 else 0))).cast
    (f' := fun n => (n + 1) * merged s c l (n + 1)) (m := N s) (by omega) (fun _ => by simp only [merged, du]; split_ifs <;> ring) fun _ => rfl
  --> q : ∀ (c l : ℕ), Poly (N s) (fun n => (↑n + 1) * merged s c l (n + 1)) fun x => ev (N s) (du s c l) x + (if l = nl - 1 then 1 else 0) * ev (N s) (du s c nl) x
  have one : ∑ l ∈ range nl, (if l = nl - 1 then 1 else 0 : ℝ) = 1 := by simp [nl0]
  unfold root Root; split_ifs
  --> h✝ : stage = 1  ⊢ ∑ x ∈ range nl, ev n (fun n => merged s v x n) t = u0 s v t
  on_goal 1 => rw [sum_same fun l _ => (p v l).eq (m := n) (by omega) t]
  on_goal 2 => rw [sum_same fun l _ => ((((p 0 l).sub (p 1 l)).xy s 0 1).smul (2 * J s)).eq (m := n) (by omega) t]
  on_goal 3 => rw [sum_same fun l _ => (((q v l).xy s 1 2).sub (((p v l).xy s 1 0).smul (kappa * J s))).eq (m := n) (by omega) t]
  --> ⊢ ∑ i ∈ range nl, (ev (N s) (u s v i) t + (if i = nl - 1 then 1 else 0) * ev (N s) (u s v nl) t) = u0 s v t
  all_goals simp only [u0, u1, sum_range_succ, sum_add_distrib, sum_sub_distrib, ← mul_sum, ← sum_mul, one]; ring

lemma stage_le (hs : s < S) {stage : ℕ} (h2 : stage < 2) : ∃ d : ℕ → ℝ, stageError s stage = ∑ i ∈ range (1 + 3 * stage), d i ∧
    ∀ i < 1 + 3 * stage, (s = 0 → Job s stage i 0 = 0) → ∃ a : ℝ → ℝ, Continuous a ∧ (∀ t, t ^ (1 - s) * a t = Job s stage i t) ∧
      |(∫ t in start s..1, a t * wt s (stage + i - 1) t) - ∑ k ∈ range ne, (if stage = 0 then J s else 1) * claim s (stage + i) k| ≤ d i := by
  obtain ⟨nl0, hne, K4, hN, hb⟩ : 0 < nl ∧ 2 * nl ≤ ne ∧ 4 ≤ K s ∧ N s + 3 ≤ 1 * radix s 3 * radix s 2 * radix s 1 * radix s 0 ∧
      ∀ i < 4, 0 < radix s i ∧ radix s i < 25 := by
    facts; exact ⟨fFirst.2.1, fRadix.1, (fTop s hs 0 (by omega)).1, fRadix.2.1 s hs⟩
  generalize he : stageError s stage = total
  --> total : ℝ;  he : stageError s stage = total  ⊢ ∃ d, total = ∑ i ∈ range (1 + 3 * stage), d i ∧ …
  delta stageError at he
  extract_lets -merge b1 b2 b3 b4 size levels f0 f1 f2 f3 f4 a4 a3 a2 a1 a0 blocks jobs used integrand weights block under at he
  --> b1 b2 b3 b4 size levels : ℕ;  f0 f1 f2 f3 f4 a4 a3 a2 a1 a0 : ℕ → ℕ → ℕ → ℕ → ℝ;  blocks jobs : ℕ
  --> used : ℕ → ℕ;  integrand : ℕ → ℕ → ℕ → ℝ;  weights block : ℕ → ℕ → ℕ → ℕ → ℝ;  under : ℕ → ℕ → ℝ
  --> limb0✝ limbLeft0✝ limb1✝ limbLeft1✝ limb2✝ limbLeft2✝ limb3✝ limbLeft3✝ limb4✝ limbLeft4✝ limb5✝ limbLeft5✝ limb6✝ : ℕ → ℕ → ℕ → ℝ
  --> rounded✝ : ℕ → ℕ → ℕ → ℕ → ℝ;  distance✝ : ℕ → ℝ;  he : ∑ i ∈ range jobs, distance✝ i = total
  refine ⟨_, he.symm, fun i hi h0 => ?_⟩
  --> i : ℕ;  hi : i < 1 + 3 * stage;  h0 : s = 0 → Job s stage i 0 = 0
  --> ⊢ ∃ a, Continuous a ∧ … ∧ … ≤ distance✝ i
  have p1 := hb 0 (by omega); have p2 := hb 1 (by omega); have p3 := hb 2 (by omega); have p4 := hb 3 (by omega)
  --> p1 : 0 < radix s 0 ∧ radix s 0 < 25;  p2 : 0 < radix s 1 ∧ radix s 1 < 25
  --> p3 : 0 < radix s 2 ∧ radix s 2 < 25;  p4 : 0 < radix s 3 ∧ radix s 3 < 25
  have l3 : 0 < 1 * b4 := Nat.mul_pos one_pos p4.1
  have l2 : 0 < 1 * b4 * b3 := Nat.mul_pos l3 p3.1
  have l1 : 0 < 1 * b4 * b3 * b2 := Nat.mul_pos l2 p2.1
  have hl : levels = 2 * nl - 1 := rfl
  have sq : ∀ o t, ∑ k ∈ range levels, ev (2 * size - 1) (a0 o k 0) t =
      ∑ v ∈ range (3 - 2 * stage), (1 + v % 2 : ℕ) * Root s stage (o + v) t ^ 2 := by
    intro o t
    --> o : ℕ;  t : ℝ
    have t4 : ∀ p t, ∑ k ∈ range levels, ev (2 * 1 - 1) (a4 o k p) t =
        1 * ∑ v ∈ range (3 - 2 * stage), (1 + v % 2 : ℕ) * (∑ l ∈ range nl, ev 1 (f4 (o + v) l p) t) ^ 2 := by
      intro p t
      --> p : ℕ
      simp only [ev, Nat.reduceSub, sum_range_one, pow_zero, mul_one, one_mul, a4]
      --> ⊢ (∑ k ∈ range levels, ∑ v ∈ range (3 - 2 * stage), ∑ m ∈ range nl, ∑ l ∈ range nl, if m + l = k then if l < m then 0 else f4 (o + v) m p 0 * f4 (o + v) l p 0 * ↑((if m = l then 1 else 2) * (1 + v % 2)) else 0) = ∑ x ∈ range (3 - 2 * stage), ↑(1 + x % 2) * (∑ l ∈ range nl, f4 (o + x) l p 0) ^ 2
      rw [sum_comm]; refine sum_same fun v _ => ?_
      --> v : ℕ;  x✝ : v < 3 - 2 * stage
      --> ⊢ (∑ x ∈ range levels, ∑ m ∈ range nl, ∑ l ∈ range nl, if m + l = x then … else 0) = ↑(1 + v % 2) * (∑ l ∈ range nl, f4 (o + v) l p 0) ^ 2
      rw [sum_levels _ (by omega), square_sum fun l => f4 (o + v) l p 0]
    have t3 := toom hF p4 one_pos (fun v => f3 (o + v)) (fun v => f4 (o + v)) (a3 o) (a4 o) (fun _ _ _ _ => rfl) (fun _ _ _ => rfl) t4
    --> t3 : ∀ (p : ℕ) (t : ℝ), ∑ k ∈ range levels, ev (2 * (1 * radix s 3) - 1) (a3 o k p) t = 1 * scale (radix s 3) * ∑ v ∈ range (3 - 2 * stage), ↑(1 + v % 2) * (∑ l ∈ range nl, ev (1 * radix s 3) (f3 (o + v) l p) t) ^ 2
    have t2 := toom hF p3 l3 (fun v => f2 (o + v)) (fun v => f3 (o + v)) (a2 o) (a3 o) (fun _ _ _ _ => rfl) (fun _ _ _ => rfl) t3
    --> t2 : ∀ (p : ℕ) (t : ℝ), ∑ k ∈ range levels, ev (2 * (1 * b4 * radix s 2) - 1) (a2 o k p) t = 1 * scale (radix s 3) * scale (radix s 2) * ∑ v ∈ range (3 - 2 * stage), ↑(1 + v % 2) * (∑ l ∈ range nl, ev (1 * b4 * radix s 2) (f2 (o + v) l p) t) ^ 2
    have t1 := toom hF p2 l2 (fun v => f1 (o + v)) (fun v => f2 (o + v)) (a1 o) (a2 o) (fun _ _ _ _ => rfl) (fun _ _ _ => rfl) t2
    --> t1 : ∀ (p : ℕ) (t : ℝ), ∑ k ∈ range levels, ev (2 * (1 * b4 * b3 * radix s 1) - 1) (a1 o k p) t = 1 * scale (radix s 3) * scale (radix s 2) * scale (radix s 1) * ∑ v ∈ range (3 - 2 * stage), ↑(1 + v % 2) * (∑ l ∈ range nl, ev (1 * b4 * b3 * radix s 1) (f1 (o + v) l p) t) ^ 2
    have sc : 1 * scale b4 * scale b3 * scale b2 * scale b1 ≠ 0 := by
      have h := hF.1.2.1
      --> h : ∀ v < 25, 0 < scale v
      exact (mul_pos (mul_pos (mul_pos (mul_pos one_pos (h _ p4.2)) (h _ p3.2)) (h _ p2.2)) (h _ p1.2)).ne'
    have t0 := toom hF p1 l1 (fun v => f0 (o + v)) (fun v => f1 (o + v))
      (fun k p n => a0 o k p n * (1 * scale b4 * scale b3 * scale b2 * scale b1)) (a1 o) (fun _ _ _ _ => rfl)
      (fun _ _ _ => div_mul_cancel₀ _ sc) t1 0 t
    --> t0 : ∑ k ∈ range levels, ev (2 * (1 * b4 * b3 * b2 * radix s 0) - 1) (fun n => a0 o k 0 n * (1 * scale b4 * scale b3 * scale b2 * scale b1)) t = 1 * scale (radix s 3) * scale (radix s 2) * scale (radix s 1) * scale (radix s 0) * ∑ v ∈ range (3 - 2 * stage), ↑(1 + v % 2) * (∑ l ∈ range nl, ev (1 * b4 * b3 * b2 * radix s 0) (f0 (o + v) l 0) t) ^ 2
    refine mul_left_cancel₀ sc (Eq.trans ?_ (t0.trans (congrArg _ (sum_same fun v _ => ?_))))
    --> ⊢ 1 * scale b4 * scale b3 * scale b2 * scale b1 * … = ∑ k ∈ range levels, ev (2 * (1 * b4 * b3 * b2 * radix s 0) - 1) (fun n => a0 o k 0 n * (1 * scale b4 * scale b3 * scale b2 * scale b1)) t
    · simp only [ev, mul_sum]; /-> ⊢ ∑ x ∈ range levels, ∑ i ∈ range (2 * size - 1), … * (a0 o x 0 i * t ^ i) = ∑ k ∈ range levels, ∑ x ∈ range …, a0 o k 0 x * … * t ^ x -/ exact sum_same fun _ _ => sum_same fun _ _ => by rw [mul_comm (a0 _ _ _ _) (_ * _), mul_assoc _ (a0 _ _ _ _)]
    --> v : ℕ;  x✝ : v < 3 - 2 * stage
    --> ⊢ ↑(1 + v % 2) * (∑ l ∈ range nl, ev (1 * b4 * b3 * b2 * radix s 0) (f0 (o + v) l 0) t) ^ 2 = …
    · rw [← root_eq hF hN]
  obtain ⟨c, hc, p⟩ : ∃ c : ℕ → ℝ, (∀ n, ∑ k ∈ range levels, integrand i k n = c (n + (1 - s))) ∧ Poly (2 * size - 1 + 3) c (Job s stage i) := by
    refine ⟨_, ?_, (Poly.sum levels fun k _ => Poly.sum (1 + stage) fun o _ =>
      ((Poly.of (n := 2 * size - 1) (f := fun n => if n < 2 * size - 1 then a0 o k 0 n else 0) fun _ h => if_neg (not_lt.2 h)).cast
        (G := ev (2 * size - 1) (a0 o k 0)) le_rfl (fun _ => rfl) fun t => sum_same fun n h => congrArg (· * _) (if_pos h)).mul
        (cubic s (stage + i) o) 3).cast le_rfl (fun _ => rfl) fun t => ?_⟩
    --> ⊢ ∀ (n : ℕ), ∑ k ∈ range levels, integrand i k n = ∑ l ∈ range levels, ∑ l_1 ∈ range (1 + stage), ∑ j ∈ range (3 + 1), if n + (1 - s) < j then 0 else cubic s (stage + i) l_1 j * if n + (1 - s) - j < 2 * size - 1 then a0 l_1 l 0 (n + (1 - s) - j) else 0
    · exact fun _ => rfl
    --> t : ℝ
    --> ⊢ ∑ l ∈ range levels, ∑ l_1 ∈ range (1 + stage), ev (3 + 1) (cubic s (stage + i) l_1) t * ev (2 * size - 1) (a0 l_1 l 0) t = Job s stage i t
    rw [sum_comm]; /-> ⊢ ∑ y ∈ range (1 + stage), ∑ x ∈ range levels, ev (3 + 1) (cubic s (stage + i) y) t * ev (2 * size - 1) (a0 y x 0) t = Job s stage i t -/ exact sum_same fun o _ => by rw [← mul_sum, sq]
  have len : 2 * size + 2 < blocks * K s := by rw [mul_comm blocks]; /-> ⊢ 2 * size + 2 < K s * blocks -/ exact Nat.lt_mul_div_succ _ (by omega)
  refine ⟨ev (blocks * K s) fun n => ∑ k ∈ range levels, integrand i k n, (ev_smooth _ _).continuous, fun t => ?_,
    distance_le hF hs (f := stage + i - 1) (used := used i) (by omega) (min_le_left _ _) (min_le_right _ _) (by omega) (integrand i) _ (block i) _
      fun q hq j k => sum_same fun n _ => congrArg (· * _) (if_pos hq)⟩
  --> t : ℝ
  --> ⊢ t ^ (1 - s) * ev (blocks * K s) (fun n => ∑ k ∈ range levels, integrand i k n) t = Job s stage i t
  rw [← p.eq (m := 1 - s + blocks * K s) (by omega), ev_add, funext hc, right_eq_add]
  --> ⊢ ev (1 - s) c t = 0
  rcases Nat.eq_zero_or_pos s with h | h
  --> h : s = 0
  · have := p.eq (Nat.le_succ _) 0
    --> this : ev (2 * size - 1 + 3).succ c 0 = Job s stage i 0
    rw [h0 h, ev, sum_range_succ'] at this
    --> this : ∑ k ∈ range (2 * size - 1 + 3), c (k + 1) * 0 ^ (k + 1) + c 0 * 0 ^ 0 = 0
    simpa [ev, h] using this
  --> h : s > 0
  · simp [ev, Nat.sub_eq_zero_of_le h]

omit hF in
def claimed (s : ℕ) : ℝ := (∑ k ∈ range ne, claim s 0 k) + depth * (∑ k ∈ range ne, claim s 1 k) -
  100 * sN * den / A * ((∑ k ∈ range ne, claim s 2 k) + (∑ k ∈ range ne, claim s 3 k) + ∑ k ∈ range ne, claim s 4 k)

lemma consts : Consts (sN / sD) (-depth) kappa sigma eps big rIn rOut (edge S) gap ∧ U1 / mu = envelope (sN / sD) / pionMass := by
  obtain ⟨m0, c0, d0, sN0, sD0, em, ec, -⟩ := params
  --> m0 : 0 < mN;  c0 : 0 < cN;  d0 : 0 < den;  sN0 : 0 < sN;  sD0 : 0 < sD;  em : pionMass = mN / den
  --> ec : cutoff = cN / den
  have k0 := kappa_pos hF; have δ0 : 0 < delta := owt_pos _
  --> k0 : 0 < kappa
  have e1 : mu = pionMass := em.symm
  have e2 : U1 = envelope (sN / sD) := by rw [envelope, em, ec]; /-> ⊢ U1 = sN / sD / 41.47 * (5 * (cN / den) / (mN / den) + 12 * (cN / den + (cN / den) ^ 2) / (mN / den) ^ 2 + 12 * (cN / den) ^ 2 / (mN / den) ^ 3) -/ rfl
  have ε0 : 0 < eps := by unfold eps U1 mu cut; /-> ⊢ 0 < delta * (2 + ↑(2 * S) * (4 * kappa ^ 2 + 4 * kappa + 8 + sN / sD / 41.47 * (5 * (cN / den) / (mN / den) + 12 * (cN / den + (cN / den) ^ 2) / (mN / den) ^ 2 + 12 * (cN / den) ^ 2 / (mN / den) ^ 3) / (mN / den))) -/ positivity
  facts
  --> fToom : 0 < B ∧ (∀ v < 25, 0 < scale v) ∧ ∀ e < most, ∀ v < 25, nodes v ≤ e ∨ ∀ m < nodes v, ∑ x ∈ range (nodes v), pw v x e * lagrange v x m = if m = e then scale v else 0
  --> fFirst : 0 < S ∧ 0 < nl ∧ N S = 0 ∧ edge 0 = 0 ∧ mid 0 = 0 ∧ bend 0 = 0 ∧ 0 < sh 0 ∧ 0 < half 0 ∧ (∀ k < 3, ∑ l ∈ range nl, g 0 k l 0 = 1) ∧ (∀ c < 2, residual 0 c 0 = 0 ∧ ∑ l ∈ range nl, V 0 c l 0 = 0) ∧ ∑ l ∈ range (nl + 1), (u 0 0 l 0 - u 0 1 l 0) = 0
  --> fGeo : ∀ s < S, 0 < half (s + 1) ∧ 0 ≤ bend (s + 1) ∧ bend (s + 1) < 1 ∧ edge (s + 1) * (1 - bend s) = mid s + half s ∧ edge (s + 1) * (1 + bend (s + 1)) = mid (s + 1) - half (s + 1) ∧ half 0 ≤ edge (s + 1) ∧ lev s ≤ nl ∧ M s + 3 ≤ md s * B ∧ M s + 3 + N s ≤ nb s * B
  --> fExp : ∀ s < S, ∀ k < 3, ∑ n ∈ range (M s + 3), |gResidual s k n| ≤ den * J s * (1 - bend s) * eg s
  --> fExpJump : ∀ s < S - 1, ∀ k < 3, |∑ l ∈ range nl, (gAt s k l 1 - gAt (s + 1) k l (-1))| ≤ (eg (s + 1) - eg s) * edge (s + 1)
  --> fError : ∀ s < S, ∀ c < 2, error s c ≤ delta * Real.exp (kappa * edge s) ∧ ∑ l ∈ range (nl + 1), uNorm s c l ≤ 1
  --> fJump : (∀ s < S, ∀ c < 2, ∀ j < 3, |jump s c j| ≤ delta * kappa ^ j * Real.exp (kappa * edge (s + 1)) * (J s ^ j * J (s + 1) ^ j)) ∧ ∀ s < S - 1, ∀ c < 2, jump s c 0 = 0
  --> fCone : ∀ s < S, ∀ c < 2, ∀ i < if s = 0 then 513 else 1025, 2 / big + coneSlack s c ≤ ∑ n ∈ range 32, cone s c n * (1 - ↑i / 512) ^ n
  --> fReg : 0 < order ∧ regX 1 ≤ den ∧ ∀ i < registers, 0 ≤ regX i ∧ if i < 2 then regDefect i ≤ regErr i else factor i 0 < i ∧ factor i 1 < i ∧ regX i = regX (factor i 0) + regX (factor i 1) ∧ regDefect i + regErr (factor i 0) + (1 + regErr (factor i 0)) * regErr (factor i 1) ≤ regErr i
  --> fTop : ∀ s < S, ∀ f < 4, 4 ≤ K s ∧ (∀ i < 4, ceiling s f + |∑ l ∈ range nm, state s f (Q s f) i l| ≤ stateErr s f (Q s f) i) ∧ (Q s f = 0 ∨ ∀ j < 2, regOf (s + j) f < registers ∧ regX (regOf (s + j) f) = exponent (s + j) f)
  --> fSlot : ∀ s < S, ∀ f < 4, ∀ q < Q s f, slot (top s f - q) 0 = s ∧ slot (top s f - q) 1 = f ∧ slot (top s f - q) 2 = q ∧ 0 < divisor (top s f - q) ∧ ∀ i < 4, defect s f q i + ∑ j ∈ range 6, |transfer (top s f - q) i j| * stateErr s f (q + 1) j ≤ divisor (top s f - q) * stateErr s f q i
  --> fRadix : 2 * nl ≤ ne ∧ (∀ s < S, N s + 3 ≤ 1 * radix s 3 * radix s 2 * radix s 1 * radix s 0 ∧ ∀ i < 4, 0 < radix s i ∧ radix s i < 25) ∧ ∀ v < 25, ∀ x < v, ∀ m < 2 * v - 1, lagrange v (2 * v - 2 - x) m = if m % 2 = 0 then lagrange v x m else -lagrange v x m
  --> fBalance : |balance| / A + totalError S ≤ big ^ 5 * eps ^ 2 / 2 ∧ 100 * sN * den / A ≤ big ^ 2 ∧ |∑ l ∈ range ne, ((binding l - if l < nl then excess l else 0) - if l < 1 then kappa ^ 2 else 0)| ≤ delta
  --> fBig : 0 < sigma ∧ 2 * sigma ≤ kappa ∧ 100 ≤ big ∧ 100 * kappa ≤ big ∧ 100 * (U1 / mu) ≤ big ∧ 1 ≤ big * sigma ∧ 4 ≤ big * (kappa * sigma) ∧ edge S + 1 ≤ big ∧ Real.exp (sigma * (rOut + 2)) ≤ big ∧ |-depth + kappa ^ 2| ≤ kappa * sigma / 2 ∧ 2 ≤ rIn ∧ rIn ≤ rOut ∧ rOut + 2 < edge S
  --> fSmall : sN / sD / 41.47 * Real.exp (-mu * rIn) * (1 / (mu * rIn)) * (1 + 4 * 1 * (1 + 3 / (mu * rIn) + 3 / (mu * rIn) ^ 2)) + kappa / (rIn * (1 + rIn)) ≤ kappa * sigma / 2 ∧ big ^ 3 * eps ≤ Real.exp (-kappa * (rOut + 2)) ∧ Real.exp (-kappa * rOut) ≤ big ^ 4 * eps ∧ Real.exp (-kappa * (edge S - 2)) ≤ eps ∧ big ^ 20 * eps ^ 2 * Real.exp (kappa * rIn) ^ 2 ≤ gap
  rw [e1] at fSmall; rw [e1, e2] at fBig ⊢
  --> fBig : 0 < sigma ∧ 2 * sigma ≤ kappa ∧ 100 ≤ big ∧ 100 * kappa ≤ big ∧ 100 * (envelope (sN / sD) / pionMass) ≤ big ∧ …
  --> fSmall : sN / sD / 41.47 * Real.exp (-pionMass * rIn) * (1 / (pionMass * rIn)) * (1 + 4 * 1 * (1 + 3 / (pionMass * rIn) + 3 / (pionMass * rIn) ^ 2)) + kappa / (rIn * (1 + rIn)) ≤ kappa * sigma / 2 ∧ …
  --> ⊢ … ∧ envelope (sN / sD) / pionMass = envelope (sN / sD) / pionMass
  obtain ⟨a1, a2, a3, a4, a5, a6, a7, a8, a9, a10, a11, a12, a13⟩ := fBig
  --> a1 : 0 < sigma;  a2 : 2 * sigma ≤ kappa;  a3 : 100 ≤ big;  a4 : 100 * kappa ≤ big
  --> a5 : 100 * (envelope (sN / sD) / pionMass) ≤ big;  a6 : 1 ≤ big * sigma
  --> a7 : 4 ≤ big * (kappa * sigma);  a8 : edge S + 1 ≤ big;  a9 : Real.exp (sigma * (rOut + 2)) ≤ big
  --> a10 : |-depth + kappa ^ 2| ≤ kappa * sigma / 2;  a11 : 2 ≤ rIn;  a12 : rIn ≤ rOut
  --> a13 : rOut + 2 < edge S
  obtain ⟨b1, b2, b3, b4, b5⟩ := fSmall
  --> b1 : sN / sD / 41.47 * Real.exp (-pionMass * rIn) * (1 / (pionMass * rIn)) * (1 + 4 * 1 * (1 + 3 / (pionMass * rIn) + 3 / (pionMass * rIn) ^ 2)) + kappa / (rIn * (1 + rIn)) ≤ kappa * sigma / 2
  --> b2 : big ^ 3 * eps ≤ Real.exp (-kappa * (rOut + 2));  b3 : Real.exp (-kappa * rOut) ≤ big ^ 4 * eps
  --> b4 : Real.exp (-kappa * (edge S - 2)) ≤ eps
  --> b5 : big ^ 20 * eps ^ 2 * Real.exp (kappa * rIn) ^ 2 ≤ gap
  exact ⟨⟨(div_pos sN0 sD0).le, a1, a2, ε0, a3, a4, a5, a6, a7, a8, a9, a10, a11, a12, a13, b1, b2, b3, b4, b5⟩, rfl⟩

lemma piece_energy (hs : s < S) : ∃ I : ℝ, |I - claimed s| ≤ stageError s 0 / J s + big ^ 2 * stageError s 1 ∧
    ∃ H h : ℝ → ℝ, (∀ r, HasDerivAt H (h r) r) ∧ H (edge (s + 1)) - H (edge s) = I ∧ ∀ r, edge s < r → r < edge (s + 1) →
      h r = r ^ 2 * radialDensity (sN / sD) (-depth) (amp kappa (piece s 0)) (amp kappa (piece s 1)) r := by
  obtain ⟨m0, c0, d0, sN0, sD0, em, ec, -⟩ := params
  --> m0 : 0 < mN;  c0 : 0 < cN;  d0 : 0 < den;  sN0 : 0 < sN;  sD0 : 0 < sD;  em : pionMass = mN / den
  --> ec : cutoff = cN / den
  obtain ⟨-, -, -, e0, J0, -⟩ := geo hF hs.le
  --> e0 : 0 ≤ edge s;  J0 : 0 < J s
  have cub : ∀ i o t, ev 4 (cubic s i o) t = if i = 0 then X s t else (o + 1 : ℕ) * J s * if i = 1 then X s t ^ 3 else
      (if i = 2 then 1 else if i = 3 then -1 else 0) * mN ^ 2 * X s t ^ 2 * Y s t + (if i = 3 then -2 else 1) * tau o *
        (mN ^ 2 * X s t ^ 2 * Y s t + 3 * mN * den * X s t * Y s t ^ 2 + 3 * den ^ 2 * Y s t ^ 3) := by
    intro i o t
    --> i o : ℕ;  t : ℝ
    have e := fun p q (h : p + q + 1 ≤ 4) => (xy_poly s p q).eq h t
    --> e : ∀ (p q : ℕ), p + q + 1 ≤ 4 → ev 4 (xy s p q) t = X s t ^ p * Y s t ^ q
    unfold cubic tau
    generalize (if i = 2 then 1 else if i = 3 then -1 else 0 : ℝ) = a
    --> a : ℝ  ⊢ (long)
    generalize (if i = 3 then -2 else 1 : ℝ) * (if o = 0 then -4 else 2) = b
    --> b : ℝ
    --> ⊢ ev 4 (fun j => if i = 0 then xy s 1 0 j else ↑(o + 1) * J s * if i = 1 then xy s 3 0 j else a * mN * mN * xy s 2 1 j + b * (mN * mN * xy s 2 1 j + 3 * mN * den * xy s 1 2 j + 3 * den * den * xy s 0 3 j)) t = if i = 0 then X s t else ↑(o + 1) * J s * if i = 1 then X s t ^ 3 else a * mN ^ 2 * X s t ^ 2 * Y s t + b * …
    generalize ((o + 1 : ℕ) : ℝ) * J s = c
    --> c : ℝ  ⊢ ev 4 (fun j => if i = 0 then xy s 1 0 j else c * …) t = if i = 0 then X s t else c * …
    simp only [ev, sum_range_succ, sum_range_zero] at e ⊢
    --> e : ∀ (p q : ℕ), p + q + 1 ≤ 4 → 0 + xy s p q 0 * t ^ 0 + xy s p q 1 * t ^ 1 + xy s p q 2 * t ^ 2 + xy s p q 3 * t ^ 3 = X s t ^ p * Y s t ^ q
    --> ⊢ (long)
    split_ifs
    --> h✝ : i = 0
    --> ⊢ 0 + xy s 1 0 0 * t ^ 0 + xy s 1 0 1 * t ^ 1 + xy s 1 0 2 * t ^ 2 + xy s 1 0 3 * t ^ 3 = X s t
    · linear_combination e 1 0 (by omega)
    --> h✝¹ : ¬i = 0;  h✝ : i = 1
    --> ⊢ 0 + c * xy s 3 0 0 * t ^ 0 + c * xy s 3 0 1 * t ^ 1 + c * xy s 3 0 2 * t ^ 2 + c * xy s 3 0 3 * t ^ 3 = c * X s t ^ 3
    · linear_combination c * e 3 0 le_rfl
    --> h✝¹ : ¬i = 0;  h✝ : ¬i = 1  ⊢ (long)
    · linear_combination c * (a + b) * mN ^ 2 * e 2 1 le_rfl + 3 * c * b * mN * den * e 1 2 le_rfl + 3 * c * b * den ^ 2 * e 0 3 le_rfl
  have zero : ∀ stage < 2, ∀ i < 1 + 3 * stage, s = 0 → Job s stage i 0 = 0 := by
    rintro stage h2 i hi rfl
    --> stage : ℕ;  h2 : stage < 2;  i : ℕ;  hi : i < 1 + 3 * stage;  hs : 0 < S;  e0 : 0 ≤ edge 0
    --> J0 : 0 < J 0
    --> cub : ∀ (i o : ℕ) (t : ℝ), ev 4 (cubic 0 i o) t = if i = 0 then X 0 t else ↑(o + 1) * J 0 * if i = 1 then X 0 t ^ 3 else … * X 0 t ^ 2 * Y 0 t + (if i = 3 then -2 else 1) * tau o * (mN ^ 2 * X 0 t ^ 2 * Y 0 t + 3 * mN * den * X 0 t * Y 0 t ^ 2 + 3 * den ^ 2 * Y 0 t ^ 3)
    --> ⊢ Job 0 stage i 0 = 0
    obtain ⟨-, -, -, -, a, -, -, -, -, -, b⟩ := hF.2.1
    --> a : mid 0 = 0;  b : ∑ l ∈ range (nl + 1), (u 0 0 l 0 - u 0 1 l 0) = 0
    have e : ∀ c l, ev (N 0) (u 0 c l) 0 = u 0 c l 0 := fun c l => by
      --> c l : ℕ  ⊢ ev (N 0) (u 0 c l) 0 = u 0 c l 0
      rw [← (u_poly 0 c l).eq (Nat.le_succ _), ev, sum_range_succ']; /-> ⊢ ∑ k ∈ range (N 0), u 0 c l (k + 1) * 0 ^ (k + 1) + u 0 c l 0 * 0 ^ 0 = u 0 c l 0 -/ simp
    have b : u0 0 0 0 = u0 0 1 0 := by simpa only [u0, e, sum_sub_distrib, sub_eq_zero] using b
    interval_cases stage <;> interval_cases i <;> simp [Job, cub, X, a, sum_range_succ, Root, tau, b] <;> ring
  obtain ⟨d, ed, hd⟩ := stage_le hF hs two_pos
  --> d : ℕ → ℝ;  ed : stageError s 0 = ∑ i ∈ range (1 + 3 * 0), d i
  --> hd : ∀ i < 1 + 3 * 0, (s = 0 → Job s 0 i 0 = 0) → ∃ a, Continuous a ∧ (∀ (t : ℝ), t ^ (1 - s) * a t = Job s 0 i t) ∧ |(∫ (t : ℝ) in start s..1, a t * wt s (0 + i - 1) t) - ∑ k ∈ range ne, (if 0 = 0 then J s else 1) * claim s (0 + i) k| ≤ d i
  obtain ⟨d', ed', hd'⟩ := stage_le hF hs one_lt_two
  --> d' : ℕ → ℝ;  ed' : stageError s 1 = ∑ i ∈ range (1 + 3 * 1), d' i
  --> hd' : ∀ i < 1 + 3 * 1, (s = 0 → Job s 1 i 0 = 0) → ∃ a, Continuous a ∧ (∀ (t : ℝ), t ^ (1 - s) * a t = Job s 1 i t) ∧ |(∫ (t : ℝ) in start s..1, a t * wt s (1 + i - 1) t) - ∑ k ∈ range ne, (if 1 = 0 then J s else 1) * claim s (1 + i) k| ≤ d' i
  have get := fun i (hi : i < 4) => hd' i hi (zero 1 one_lt_two i hi)
  --> get : ∀ i < 4, ∃ a, Continuous a ∧ (∀ (t : ℝ), t ^ (1 - s) * a t = Job s 1 i t) ∧ |(∫ (t : ℝ) in start s..1, a t * wt s (1 + i - 1) t) - ∑ k ∈ range ne, (if 1 = 0 then J s else 1) * claim s (1 + i) k| ≤ d' i
  obtain ⟨a0, c0, j0, i0⟩ := hd 0 one_pos (zero 0 two_pos 0 one_pos)
  --> a0 : ℝ → ℝ;  c0 : Continuous a0;  j0 : ∀ (t : ℝ), t ^ (1 - s) * a0 t = Job s 0 0 t
  --> i0 : |(∫ (t : ℝ) in start s..1, a0 t * wt s (0 + 0 - 1) t) - ∑ k ∈ range ne, (if 0 = 0 then J s else 1) * claim s (0 + 0) k| ≤ d 0
  obtain ⟨a1, c1, j1, i1⟩ := get 0 (by omega)
  --> a1 : ℝ → ℝ;  c1 : Continuous a1;  j1 : ∀ (t : ℝ), t ^ (1 - s) * a1 t = Job s 1 0 t
  --> i1 : |(∫ (t : ℝ) in start s..1, a1 t * wt s (1 + 0 - 1) t) - ∑ k ∈ range ne, (if 1 = 0 then J s else 1) * claim s (1 + 0) k| ≤ d' 0
  obtain ⟨a2, c2, j2, i2⟩ := get 1 (by omega)
  --> a2 : ℝ → ℝ;  c2 : Continuous a2;  j2 : ∀ (t : ℝ), t ^ (1 - s) * a2 t = Job s 1 1 t
  --> i2 : |(∫ (t : ℝ) in start s..1, a2 t * wt s (1 + 1 - 1) t) - ∑ k ∈ range ne, (if 1 = 0 then J s else 1) * claim s (1 + 1) k| ≤ d' 1
  obtain ⟨a3, c3, j3, i3⟩ := get 2 (by omega)
  --> a3 : ℝ → ℝ;  c3 : Continuous a3;  j3 : ∀ (t : ℝ), t ^ (1 - s) * a3 t = Job s 1 2 t
  --> i3 : |(∫ (t : ℝ) in start s..1, a3 t * wt s (1 + 2 - 1) t) - ∑ k ∈ range ne, (if 1 = 0 then J s else 1) * claim s (1 + 2) k| ≤ d' 2
  obtain ⟨a4, c4, j4, i4⟩ := get 3 (by omega)
  --> a4 : ℝ → ℝ;  c4 : Continuous a4;  j4 : ∀ (t : ℝ), t ^ (1 - s) * a4 t = Job s 1 3 t
  --> i4 : |(∫ (t : ℝ) in start s..1, a4 t * wt s (1 + 3 - 1) t) - ∑ k ∈ range ne, (if 1 = 0 then J s else 1) * claim s (1 + 3) k| ≤ d' 3
  simp only [if_true, one_ne_zero, if_false, one_mul, Nat.reduceAdd, Nat.reduceSub, ← mul_sum] at i0 i1 i2 i3 i4
  --> i0 : |(∫ (t : ℝ) in start s..1, a0 t * wt s 0 t) - J s * ∑ i ∈ range ne, claim s 0 i| ≤ d 0
  --> i1 : |(∫ (t : ℝ) in start s..1, a1 t * wt s 0 t) - ∑ x ∈ range ne, claim s 1 x| ≤ d' 0
  --> i2 : |(∫ (t : ℝ) in start s..1, a2 t * wt s 1 t) - ∑ x ∈ range ne, claim s 2 x| ≤ d' 1
  --> i3 : |(∫ (t : ℝ) in start s..1, a3 t * wt s 2 t) - ∑ x ∈ range ne, claim s 3 x| ≤ d' 2
  --> i4 : |(∫ (t : ℝ) in start s..1, a4 t * wt s 3 t) - ∑ x ∈ range ne, claim s 4 x| ≤ d' 3
  have D := fun {a : ℝ → ℝ} (c : Continuous a) f r => ((c.fun_mul (wt_cont hF hs f)).integral_hasStrictDerivAt (start s) _).hasDerivAt.comp r
    (smooth_has (tt_smooth hF hs.le) r)
  --> D : ∀ {a : ℝ → ℝ}, Continuous a → ∀ (f : ℕ) (r : ℝ), HasDerivAt ((fun u => ∫ (x : ℝ) in start s..u, a x * wt s f x) ∘ tt s) (a (tt s r) * wt s f (tt s r) * deriv (tt s) r) r
  refine ⟨_, ?_, _, _, fun r => (((D c0 0 r).div_const (J s)).fun_add ((D c1 0 r).const_mul depth)).fun_sub
    ((((D c2 1 r).fun_add (D c3 2 r)).fun_add (D c4 3 r)).const_mul (100 * sN * den / A)), rfl, fun r h1 h2 => ?_⟩
  · have C := (consts hF).1; have A0 := A_pos
    --> C : Consts (sN / sD) (-depth) kappa sigma eps big rIn rOut (edge S) gap;  A0 : 0 < A  ⊢ (long)
    have b1 : |depth| ≤ big ^ 2 := by
      obtain ⟨a, b⟩ := abs_le.1 C.near
      --> a : -(kappa * sigma / 2) ≤ -depth + kappa ^ 2;  b : -depth + kappa ^ 2 ≤ kappa * sigma / 2
      have := C.σκ; have := C.Kκ; have := C.basic.2.1
      --> this✝¹ : 2 * sigma ≤ kappa;  this✝ : 100 * kappa ≤ big;  this : 0 < kappa
      have : kappa * sigma ≤ kappa ^ 2 ∧ 2 * kappa ^ 2 ≤ big ^ 2 := by constructor <;> nlinarith only [C.σκ, C.Kκ, C.basic.2.1]
      rw [abs_le]; /-> ⊢ -big ^ 2 ≤ depth ∧ depth ≤ big ^ 2 -/ constructor <;> linarith only [a, b, this.1, this.2, sq_nonneg kappa]
    simp only [Function.comp, tt_left hF hs.le, tt_right hF hs, intervalIntegral.integral_same]
    --> ⊢ |((∫ (x : ℝ) in start s..1, a0 x * wt s 0 x) / J s + depth * ∫ (x : ℝ) in start s..1, a1 x * wt s 0 x) - 100 * sN * den / A * (((∫ (x : ℝ) in start s..1, a2 x * wt s 1 x) + ∫ (x : ℝ) in start s..1, a3 x * wt s 2 x) + ∫ (x : ℝ) in start s..1, a4 x * wt s 3 x) - (0 / J s + depth * 0 - 100 * sN * den / A * (0 + 0 + 0)) - claimed s| ≤ …
    refine le_of_eq_of_le (by congr 1; unfold claimed; field_simp; ring) ((abs_sub_le' (abs_add_le' (abs_mul_le i0 (abs_self_le (a := 1 / J s))) (abs_mul_le b1 i1))
      (abs_mul_le ((abs_self_le (a := 100 * sN * den / A)).trans (by facts; exact fBalance.2.1 : _ ≤ big ^ 2)) (abs_add_le' (abs_add_le' i2 i3) i4))).trans_eq ?_)
    --> ⊢ d 0 * (1 / J s) + big ^ 2 * d' 0 + big ^ 2 * (d' 1 + d' 2 + d' 3) = …
    simp only [ed, ed', Nat.reduceMul, Nat.reduceAdd, sum_range_succ, sum_range_zero]; /-> ⊢ … = (0 + d 0) / J s + big ^ 2 * (0 + d' 0 + d' 1 + d' 2 + d' 3) -/ ring
  --> r : ℝ;  h1 : edge s < r;  h2 : r < edge (s + 1)
  --> ⊢ a0 (tt s r) * wt s 0 (tt s r) * deriv (tt s) r / J s + depth * (a1 (tt s r) * wt s 0 (tt s r) * deriv (tt s) r) - 100 * sN * den / A * (a2 (tt s r) * wt s 1 (tt s r) * deriv (tt s) r + a3 (tt s r) * wt s 2 (tt s r) * deriv (tt s) r + a4 (tt s r) * wt s 3 (tt s r) * deriv (tt s) r) = …
  have hr := e0.trans_lt h1
  --> hr : 0 < r
  have ht := (tt_mem hF hs h1.le h2.le).2
  --> ht : |tt s r| ≤ 1
  obtain ⟨Y0, eX⟩ := tt_XY hF hs.le hr.le
  --> Y0 : 0 < Y s (tt s r);  eX : X s (tt s r) = r * Y s (tt s r)
  have w : ∀ {a F : ℝ → ℝ}, (∀ t, t ^ (1 - s) * a t = F t) → ∀ f, a (tt s r) * wt s f (tt s r) = F (tt s r) *
      (Real.exp (-kappa * r) ^ 2 * Real.exp (-pionMass * r) ^ (if f = 0 then 0 else 1) * Real.exp (-cutoff * r ^ 2) ^ (f - 1)) / (r * Y s (tt s r) ^ 5) := by
    intro a F h f
    --> a F : ℝ → ℝ;  h : ∀ (t : ℝ), t ^ (1 - s) * a t = F t;  f : ℕ
    have X0 := (bottom hF hs ht).2.2.1
    --> X0 : 0 < x0 s + x1 s * tt s r
    have e : r * Y s (tt s r) = tt s r ^ (1 - s) * (x0 s + x1 s * tt s r) := by
      rw [← eX]; /-> ⊢ X s (tt s r) = tt s r ^ (1 - s) * (x0 s + x1 s * tt s r) -/ rcases s with _ | s <;> simp [X, x0, x1, hF.2.1.2.2.2.2.1, mul_comm]
    rw [← h, wt, clamp_eq ht, eq_div_iff (by positivity), pow_succ' _ 4, ← mul_assoc r, e]
    --> ⊢ a (tt s r) * (phase s f (tt s r) / ((x0 s + x1 s * tt s r) * Y s (tt s r) ^ 4)) * (tt s r ^ (1 - s) * (x0 s + x1 s * tt s r) * Y s (tt s r) ^ 4) = tt s r ^ (1 - s) * a (tt s r) * …
    trans tt s r ^ (1 - s) * a (tt s r) * phase s f (tt s r)
    --> ⊢ … = tt s r ^ (1 - s) * a (tt s r) * phase s f (tt s r)
    · field_simp
    --> ⊢ tt s r ^ (1 - s) * a (tt s r) * phase s f (tt s r) = …
    simp only [← Real.exp_nat_mul, ← Real.exp_add]
    --> ⊢ … = tt s r ^ (1 - s) * a (tt s r) * Real.exp (↑2 * (-kappa * r) + ↑(if f = 0 then 0 else 1) * (-pionMass * r) + ↑(f - 1) * (-cutoff * r ^ 2))
    rw [phase, eX, mul_div_cancel_right₀ _ Y0.ne', linear, square, em, ec]; congr 2; /-> ⊢ -((2 * kappa * den + if f = 0 then 0 else mN) * r + ↑(f - 1) * cN * r ^ 2) / den = ↑2 * (-kappa * r) + ↑(if f = 0 then 0 else 1) * (-(mN / den) * r) + ↑(f - 1) * (-(cN / den) * r ^ 2) -/ split_ifs <;> (push_cast; field_simp; ring)
  have dp := fun c => (amp_has kappa (u := piece s c) ((u0_has s c _).comp r (tt_has hF hs.le hr))).deriv
  --> dp : ∀ (c : ℕ), deriv (amp kappa (piece s c)) r = Real.exp (-kappa * r) * (u1 s c (tt s r) * (Y s (tt s r) ^ 2 / J s) - kappa * piece s c r)
  simp only [w j0, w j1, w j2, w j3, w j4, (tt_has hF hs.le hr).deriv, radialDensity, dp]
  simp only [amp, piece, U, regulator]
  generalize Real.exp (-pionMass * r) = y1; generalize Real.exp (-cutoff * r ^ 2) = y2; generalize Real.exp (-kappa * r) = y3
  --> y1 y2 y3 : ℝ  ⊢ (long)
  rw [em, A, show (41.47 : ℝ) = 4147 / 100 by norm_num]
  simp [Job, cub, sum_range_succ, Root, tau, eX]
  field_simp; ring

theorem solution : ∃ P Q J j, Approx (sN / sD) (-depth) kappa eps big rOut (edge S) P Q ∧ Flux (sN / sD) (-depth) P Q J j ∧
    |J (edge S)| ≤ big ^ 5 * eps ^ 2 := by
  obtain ⟨C, eU⟩ := consts hF
  --> C : Consts (sN / sD) (-depth) kappa sigma eps big rIn rOut (edge S) gap
  --> eU : U1 / mu = envelope (sN / sD) / pionMass
  choose! I hI hH using fun s (hs : s < S) => piece_energy hF hs
  --> I : ℕ → ℝ;  hI : ∀ s < S, |I s - claimed s| ≤ stageError s 0 / J s + big ^ 2 * stageError s 1
  --> hH : ∀ s < S, ∃ H h, (∀ (r : ℝ), HasDerivAt H (h r) r) ∧ H (edge (s + 1)) - H (edge s) = I s ∧ ∀ (r : ℝ), edge s < r → r < edge (s + 1) → h r = r ^ 2 * radialDensity (sN / sD) (-depth) (amp kappa (piece s 0)) (amp kappa (piece s 1)) r
  obtain ⟨S0, -, NS, e0, -⟩ := hF.2.1
  --> S0 : 0 < S;  NS : N S = 0;  e0 : edge 0 = 0
  refine assemble (δ := delta) (f := piece) (I := I) C ⟨S0, e0, fun _ => edge_le hF,
    fun s hs c => ContDiff.comp (g := u0 s c) (by unfold u0; fun_prop) (tt_smooth hF hs), fun c => by ext; /-> c : ℕ;  x✝ : ℝ  ⊢ piece S c x✝ = 0 -/ simp [piece, u0, NS, ev],
    fun s hs c => piece_close hF hs, fun s hs c hc => ?_, fun s hs r a b c _ => piece_solves hF hs a b c, fun s hs r a b => ?_, hH⟩
    (owt_pos _) (by rw [← eU, eps]; push_cast; ring) ?_
  --> s : ℕ;  hs : s + 1 < S;  c : ℕ;  hc : c < 2
  --> ⊢ piece s c (edge (s + 1)) = piece (s + 1) c (edge (s + 1))
  · rw [← sub_eq_zero, ← (jump_eq hF (by omega) c).1]; facts; exact fJump.2 s (by omega) c hc
  --> s : ℕ;  hs : s < S;  r : ℝ;  a : edge s ≤ r;  b : r ≤ edge (s + 1)
  --> ⊢ 2 / big ≤ piece s 0 r ∧ piece s 0 r + 2 / big ≤ 2 * piece s 1 r
  · have p := piece_pos hF hs a b two_pos; have q := piece_pos hF hs a b one_lt_two
    --> p : 2 / big ≤ (1 - 2 * ↑0) * piece s 0 r + 2 * ↑0 * piece s 1 r
    --> q : 2 / big ≤ (1 - 2 * ↑1) * piece s 0 r + 2 * ↑1 * piece s 1 r
    push_cast at p q; /-> p : 2 / big ≤ (1 - 2 * 0) * piece s 0 r + 2 * 0 * piece s 1 r;  q : 2 / big ≤ (1 - 2 * 1) * piece s 0 r + 2 * 1 * piece s 1 r -/ constructor <;> linarith only [p, q]
  --> ⊢ |∑ i ∈ range S, I i| ≤ big ^ 5 * eps ^ 2 / 2
  have tot : ∀ n, totalError n = ∑ s ∈ range n, (stageError s 0 / J s + big ^ 2 * stageError s 1) := fun n => by
    --> n : ℕ  ⊢ totalError n = ∑ s ∈ range n, (stageError s 0 / J s + big ^ 2 * stageError s 1)
    induction n with
    --> ⊢ totalError 0 = ∑ s ∈ range 0, (stageError s 0 / J s + big ^ 2 * stageError s 1)
    | zero => rw [totalError]; /-> ⊢ (if 0 = 0 then 0 else totalError (0 - 1) + stageError (0 - 1) 0 / J (0 - 1) + big ^ 2 * stageError (0 - 1) 1) = … -/ simp
    --> ih : totalError n = ∑ s ∈ range n, (stageError s 0 / J s + big ^ 2 * stageError s 1)
    --> ⊢ totalError (n + 1) = ∑ s ∈ range (n + 1), (stageError s 0 / J s + big ^ 2 * stageError s 1)
    | succ n ih => rw [totalError, if_neg n.succ_ne_zero, Nat.add_sub_cancel, ih, sum_range_succ, add_assoc]
  have A0 := A_pos
  --> A0 : 0 < A
  have bal : balance = A * ∑ s ∈ range S, claimed s := by
    rw [balance, sum_add_distrib, sum_below (by omega), sum_levels _ (by omega), ← sum_mul_sum, sum_comm, sum_comm (s := range ne)]
    --> ⊢ ∑ y ∈ range S, ∑ x ∈ range ne, (A * claim y 0 x - 100 * sN * den * (claim y 2 x + claim y 3 x + claim y 4 x)) + (∑ i ∈ range ne, A * binding i) * ∑ y ∈ range S, ∑ x ∈ range ne, claim y 1 x = A * ∑ s ∈ range S, claimed s
    simp only [claimed, depth, sum_add_distrib, sum_sub_distrib, ← mul_sum]; field_simp; ring
  facts; refine le_trans ?_ fBalance.1
  --> fToom : 0 < B ∧ (∀ v < 25, 0 < scale v) ∧ ∀ e < most, ∀ v < 25, nodes v ≤ e ∨ ∀ m < nodes v, ∑ x ∈ range (nodes v), pw v x e * lagrange v x m = if m = e then scale v else 0
  --> fFirst : 0 < S ∧ 0 < nl ∧ N S = 0 ∧ edge 0 = 0 ∧ mid 0 = 0 ∧ bend 0 = 0 ∧ 0 < sh 0 ∧ 0 < half 0 ∧ (∀ k < 3, ∑ l ∈ range nl, g 0 k l 0 = 1) ∧ (∀ c < 2, residual 0 c 0 = 0 ∧ ∑ l ∈ range nl, V 0 c l 0 = 0) ∧ ∑ l ∈ range (nl + 1), (u 0 0 l 0 - u 0 1 l 0) = 0
  --> fGeo : ∀ s < S, 0 < half (s + 1) ∧ 0 ≤ bend (s + 1) ∧ bend (s + 1) < 1 ∧ edge (s + 1) * (1 - bend s) = mid s + half s ∧ edge (s + 1) * (1 + bend (s + 1)) = mid (s + 1) - half (s + 1) ∧ half 0 ≤ edge (s + 1) ∧ lev s ≤ nl ∧ M s + 3 ≤ md s * B ∧ M s + 3 + N s ≤ nb s * B
  --> fExp : ∀ s < S, ∀ k < 3, ∑ n ∈ range (M s + 3), |gResidual s k n| ≤ den * J s * (1 - bend s) * eg s
  --> fExpJump : ∀ s < S - 1, ∀ k < 3, |∑ l ∈ range nl, (gAt s k l 1 - gAt (s + 1) k l (-1))| ≤ (eg (s + 1) - eg s) * edge (s + 1)
  --> fError : ∀ s < S, ∀ c < 2, error s c ≤ delta * Real.exp (kappa * edge s) ∧ ∑ l ∈ range (nl + 1), uNorm s c l ≤ 1
  --> fJump : (∀ s < S, ∀ c < 2, ∀ j < 3, |jump s c j| ≤ delta * kappa ^ j * Real.exp (kappa * edge (s + 1)) * (J s ^ j * J (s + 1) ^ j)) ∧ ∀ s < S - 1, ∀ c < 2, jump s c 0 = 0
  --> fCone : ∀ s < S, ∀ c < 2, ∀ i < if s = 0 then 513 else 1025, 2 / big + coneSlack s c ≤ ∑ n ∈ range 32, cone s c n * (1 - ↑i / 512) ^ n
  --> fReg : 0 < order ∧ regX 1 ≤ den ∧ ∀ i < registers, 0 ≤ regX i ∧ if i < 2 then regDefect i ≤ regErr i else factor i 0 < i ∧ factor i 1 < i ∧ regX i = regX (factor i 0) + regX (factor i 1) ∧ regDefect i + regErr (factor i 0) + (1 + regErr (factor i 0)) * regErr (factor i 1) ≤ regErr i
  --> fTop : ∀ s < S, ∀ f < 4, 4 ≤ K s ∧ (∀ i < 4, ceiling s f + |∑ l ∈ range nm, state s f (Q s f) i l| ≤ stateErr s f (Q s f) i) ∧ (Q s f = 0 ∨ ∀ j < 2, regOf (s + j) f < registers ∧ regX (regOf (s + j) f) = exponent (s + j) f)
  --> fSlot : ∀ s < S, ∀ f < 4, ∀ q < Q s f, slot (top s f - q) 0 = s ∧ slot (top s f - q) 1 = f ∧ slot (top s f - q) 2 = q ∧ 0 < divisor (top s f - q) ∧ ∀ i < 4, defect s f q i + ∑ j ∈ range 6, |transfer (top s f - q) i j| * stateErr s f (q + 1) j ≤ divisor (top s f - q) * stateErr s f q i
  --> fRadix : 2 * nl ≤ ne ∧ (∀ s < S, N s + 3 ≤ 1 * radix s 3 * radix s 2 * radix s 1 * radix s 0 ∧ ∀ i < 4, 0 < radix s i ∧ radix s i < 25) ∧ ∀ v < 25, ∀ x < v, ∀ m < 2 * v - 1, lagrange v (2 * v - 2 - x) m = if m % 2 = 0 then lagrange v x m else -lagrange v x m
  --> fBalance : |balance| / A + totalError S ≤ big ^ 5 * eps ^ 2 / 2 ∧ 100 * sN * den / A ≤ big ^ 2 ∧ |∑ l ∈ range ne, ((binding l - if l < nl then excess l else 0) - if l < 1 then kappa ^ 2 else 0)| ≤ delta
  --> fBig : 0 < sigma ∧ 2 * sigma ≤ kappa ∧ 100 ≤ big ∧ 100 * kappa ≤ big ∧ 100 * (U1 / mu) ≤ big ∧ 1 ≤ big * sigma ∧ 4 ≤ big * (kappa * sigma) ∧ edge S + 1 ≤ big ∧ Real.exp (sigma * (rOut + 2)) ≤ big ∧ |-depth + kappa ^ 2| ≤ kappa * sigma / 2 ∧ 2 ≤ rIn ∧ rIn ≤ rOut ∧ rOut + 2 < edge S
  --> fSmall : sN / sD / 41.47 * Real.exp (-mu * rIn) * (1 / (mu * rIn)) * (1 + 4 * 1 * (1 + 3 / (mu * rIn) + 3 / (mu * rIn) ^ 2)) + kappa / (rIn * (1 + rIn)) ≤ kappa * sigma / 2 ∧ big ^ 3 * eps ≤ Real.exp (-kappa * (rOut + 2)) ∧ Real.exp (-kappa * rOut) ≤ big ^ 4 * eps ∧ Real.exp (-kappa * (edge S - 2)) ≤ eps ∧ big ^ 20 * eps ^ 2 * Real.exp (kappa * rIn) ^ 2 ≤ gap
  --> ⊢ |∑ i ∈ range S, I i| ≤ |balance| / A + totalError S
  rw [bal, abs_mul, abs_of_pos A0, mul_div_cancel_left₀ _ A0.ne', tot]
  --> ⊢ |∑ i ∈ range S, I i| ≤ |∑ s ∈ range S, claimed s| + ∑ s ∈ range S, (stageError s 0 / J s + big ^ 2 * stageError s 1)
  exact le_of_eq_of_le (by rw [sum_sub_distrib, add_sub_cancel]) (abs_add_le' le_rfl (abs_sum_le hI))

theorem certificate : Certificate (sN / sD) (-depth - gap) := by
  obtain ⟨P, Q, J, j, a, f, h⟩ := solution hF
  --> P Q J j : ℝ → ℝ;  a : Approx (sN / sD) (-depth) kappa eps big rOut (edge S) P Q
  --> f : Flux (sN / sD) (-depth) P Q J j;  h : |J (edge S)| ≤ big ^ 5 * eps ^ 2
  exact lower_bound (consts hF).1 a f h

theorem upper {b : ℝ} (hs : sN / sD = strength) (hb : 41.47 * (-depth + gap) ≤ b) : ¬Claim b := by
  obtain ⟨P, Q, J, j, a, f, h⟩ := solution hF
  --> P Q J j : ℝ → ℝ;  a : Approx (sN / sD) (-depth) kappa eps big rOut (edge S) P Q
  --> f : Flux (sN / sD) (-depth) P Q J j;  h : |J (edge S)| ≤ big ^ 5 * eps ^ 2
  have C := (consts hF).1
  --> C : Consts (sN / sD) (-depth) kappa sigma eps big rIn rOut (edge S) gap
  rw [hs] at a f C
  --> a : Approx strength (-depth) kappa eps big rOut (edge S) P Q;  f : Flux strength (-depth) P Q J j
  --> C : Consts strength (-depth) kappa sigma eps big rIn rOut (edge S) gap
  exact upper_bound C a f h hb

end Link
end Numerics
end

set_option exponentiation.threshold 1000000

open Numerics in
lemma depth_eq : depth = 547326119529443666374481…(13738 characters) / 2 ^ 45640 := by
  norm_num [depth, ne, binding, base, Finset.sum_range_succ]

open Numerics in
lemma strength_eq : sN / sD = strength := by norm_num [sN, sD, strength]

theorem main : Facts → Claim (-2.223197806755199965987666…(11550 characters)) ∧ ¬Claim (-2.223197806755199965987666…(11550 characters)) :=
  fun h => ⟨(Numerics.certificate h).claim strength_eq (by rw [depth_eq, Numerics.gap]; norm_num),
    Numerics.upper h strength_eq (by rw [depth_eq, Numerics.gap]; norm_num)⟩
```
